# One positive pion, two negative kaons and one triton: energy: bounds proved in Lean

## Problem

I want rigorous lower and upper bounds on the ground-state energy of one positive pion, two negative kaons and one triton, in hartree. The Hamiltonian is the nonrelativistic Coulomb one for point charges, with no other interaction. All the particles move, and the Lean file below gives their masses in electron masses. Each negative kaon is a boson of spin 0.

## Result

The exact value is between -602.7 and -539.2. The bounds differ by 11% of the size of the lower one.

## The claim in Lean 4

```lean
import Mathlib

open MeasureTheory

abbrev Space := EuclideanSpace ℝ (Fin 3)

/-- `N` quantum particles: their masses, their potential energy, and a condition on their wave function. -/
structure Particles (N : ℕ) where
  mass : Fin N → ℝ
  potential : (Fin N → Space) → ℝ
  Allowed : ((Fin N → Space) → ℝ) → Prop

def Particles.IsState {N : ℕ} (S : Particles N) (ψ : (Fin N → Space) → ℝ) : Prop :=
  ContDiff ℝ (⊤ : ℕ∞) ψ ∧ HasCompactSupport ψ ∧ S.Allowed ψ ∧ ∫ x, ψ x ^ 2 = 1

noncomputable def kinetic {N : ℕ} (mass : Fin N → ℝ) (ψ : (Fin N → Space) → ℝ)
    (x : Fin N → Space) : ℝ :=
  ∑ i, ∑ k, fderiv ℝ ψ x (Pi.single i (EuclideanSpace.single k 1)) ^ 2 / (2 * mass i)

noncomputable def Particles.energy {N : ℕ} (S : Particles N) (ψ : (Fin N → Space) → ℝ) : ℝ :=
  ∫ x, (kinetic S.mass ψ x + S.potential x * ψ x ^ 2)

noncomputable def Particles.groundEnergy {N : ℕ} (S : Particles N) : ℝ :=
  sInf (S.energy '' {ψ | S.IsState ψ})

/-- The Pauli principle for electrons, of which the first `up` have spin up and the rest spin down. -/
def Pauli {N : ℕ} (up : ℕ) (ψ : (Fin N → Space) → ℝ) : Prop :=
  ∀ i j : Fin N, i ≠ j → (i.val < up ↔ j.val < up) → ∀ x, ψ (x ∘ Equiv.swap i j) = -ψ x

/-- The Coulomb energy of electrons at `x`, among nuclei given as (charge, position). -/
noncomputable def coulomb {N : ℕ} (nuclei : List (ℝ × Space)) (x : Fin N → Space) : ℝ :=
  ∑ i, ((∑ j ∈ Finset.Iio i, 1 / ‖x i - x j‖) - (nuclei.map fun n => n.1 / ‖x i - n.2‖).sum)

/-- The Coulomb repulsion of the nuclei, with each pair counted once. -/
noncomputable def nuclearRepulsion : List (ℝ × Space) → ℝ
  | [] => 0
  | n :: rest => (rest.map fun m => n.1 * m.1 / ‖n.2 - m.2‖).sum + nuclearRepulsion rest

/-- `N` electrons, `up` of them with spin up, among fixed nuclei. -/
noncomputable def molecule (N up : ℕ) (nuclei : List (ℝ × Space)) : Particles N where
  mass _ := 1
  potential x := coulomb nuclei x + nuclearRepulsion nuclei
  Allowed := Pauli up

/-- The same particles, with a further condition on their wave function. -/
def Particles.restrict {N : ℕ} (S : Particles N) (P : ((Fin N → Space) → ℝ) → Prop) : Particles N :=
  { S with Allowed := fun ψ => S.Allowed ψ ∧ P ψ }

/-- The same particles, with `V` added to their potential energy. -/
def Particles.perturb {N : ℕ} (S : Particles N) (V : (Fin N → Space) → ℝ) : Particles N :=
  { S with potential := fun x => S.potential x + V x }

/-- The energy levels, by the min-max principle. They are counted from 0, with multiplicity. -/
noncomputable def Particles.level {N : ℕ} (S : Particles N) (k : ℕ) : ℝ :=
  sInf {E | ∃ ψ : Fin (k + 1) → (Fin N → Space) → ℝ, ∀ c : Fin (k + 1) → ℝ, ∑ a, c a ^ 2 = 1 →
    S.IsState (∑ a, c a • ψ a) ∧ S.energy (∑ a, c a • ψ a) ≤ E}

noncomputable def mean {N : ℕ} (f ψ : (Fin N → Space) → ℝ) : ℝ :=
  ∫ x, f x * ψ x ^ 2

/-- The value of `A` in the ground state, or its least value if there are several: the lower limit of
`A ψ` as the energy of `ψ` tends to the lowest. -/
noncomputable def Particles.groundValue {N : ℕ} (S : Particles N) (A : ((Fin N → Space) → ℝ) → ℝ) : ℝ :=
  sSup {a | ∃ ε > 0, ∀ ψ, S.IsState ψ → S.energy ψ ≤ S.groundEnergy + ε → a ≤ A ψ}

/-- Moving point charges, among any fixed nuclei. Particles with the same label are identical and have
the same spin projection. They are bosons if that label is in `bosons`, and otherwise fermions. -/
noncomputable def moving (N : ℕ) (mass charge : Fin N → ℝ) (label : Fin N → ℕ) (bosons : List ℕ)
    (fixed : List (ℝ × Space)) : Particles N where
  mass := mass
  potential x := (∑ i, ((∑ j ∈ Finset.Iio i, charge i * charge j / ‖x i - x j‖) +
    (fixed.map fun n => charge i * n.1 / ‖x i - n.2‖).sum)) + nuclearRepulsion fixed
  Allowed ψ := ∀ i j, i ≠ j → label i = label j →
    ∀ x, ψ (x ∘ Equiv.swap i j) = if label i ∈ bosons then ψ x else -ψ x

noncomputable def particles : Particles 4 :=
  moving 4
    (mass := ![273.132, 966.1, 966.1, 5496.92154])
    (charge := ![1, -1, -1, 1])
    (label := ![0, 1, 1, 2])
    (bosons := [1]) (fixed := [])

noncomputable def quantity : ℝ :=
  particles.groundEnergy

def Claim (bound : ℝ) : Prop :=
  bound ≤ quantity
```

## Numerical facts

These assertions were checked in ball arithmetic. The proof assumes them, as the proposition `Facts` about exact real numbers, with their definitions in the namespace `Numerics`. A body of `...` stands for an array in the certificate.

```python
bits = 128
def CN(i: Nat) -> Nat: ...
def MP(n: Nat, j: Nat) -> Real: ...
def KD(n: Nat, m: Nat, w: Nat) -> Nat: ...
def ET(i: Nat) -> Nat: ...
def LG(i: Nat) -> Nat: ...
def HT(a: Nat, i: Nat, e: Nat) -> Nat: ...
def HW(a: Nat, i: Nat) -> Nat: ...
nT = CN(0)
rhoN = CN(1)
lamN = CN(2)
ga0 = CN(3)
ep0 = CN(9)
ga1 = CN(4)
ep1 = CN(9)
ga2 = CN(5)
ep2 = CN(11)
ga3 = CN(6)
ep3 = CN(12)
ga4 = CN(7)
ep4 = CN(13)
ga5 = CN(8)
ep5 = CN(13)
km0 = 410/966.1
km1 = 410/966.1
km2 = 410/273.132
km3 = 410/5496.92154
def KK(a: Nat) -> Real:
    return 2*(km0+km3 if a<2 else km2+km3 if a==2 else km0+km0 if a==3 else km0+km2)
def QQ(a: Nat) -> Real:
    return 1 if a==2 or a==3 else -1
def EP(a: Nat) -> Nat:
    return ep0 if a<2 else ep2 if a==2 else ep3 if a==3 else ep4
def ix(k: Nat, a: Nat) -> Nat:
    return k//2*6+(a if k%2==0 else 1-a if a<2 else a if a<4 else 9-a)
def pc0(K: Real, p0: Real, p1: Real, p2: Real, p3: Real, p4: Real, p5: Real, d: Nat) -> Real:
    return p5 if d==0 else -5*p0 if d==2 else -10*p1/3 if d==3 else -5*p2/2 if d==4 else -2*p3 if d==5 else -5*p4/3 if d==6 else 0
def pc1(K: Real, p0: Real, p1: Real, p2: Real, p3: Real, p4: Real, p5: Real, d: Nat) -> Real:
    return p0 if d==3 else p1 if d==4 else p2 if d==5 else p3 if d==6 else p4 if d==7 else 0
def pc2(K: Real, p0: Real, p1: Real, p2: Real, p3: Real, p4: Real, p5: Real, d: Nat) -> Real:
    return -K*p0/10 - K*p1/10 - K*p2/10 - K*p3/10 - K*p4/10 if d==1 else -K*p0/10 - K*p1/10 - K*p2/10 - K*p3/10 - K*p4/10 if d==2 else -K*p0/10 - K*p1/10 - K*p2/10 - K*p3/10 - K*p4/10 if d==3 else -3*K*p0/20 - K*p1/10 - K*p2/10 - K*p3/10 - K*p4/10 if d==4 else -K*p1/5 - K*p2/10 - K*p3/10 - K*p4/10 if d==5 else -K*p0**2/2 - K*p2/4 - K*p3/10 - K*p4/10 if d==6 else -K*p0*p1 - 3*K*p3/10 - K*p4/10 if d==7 else -K*p0*p2 - K*p1**2/2 - 7*K*p4/20 if d==8 else -K*p0*p3 - K*p1*p2 if d==9 else -K*p0*p4 - K*p1*p3 - K*p2**2/2 if d==10 else -K*p1*p4 - K*p2*p3 if d==11 else -K*p2*p4 - K*p3**2/2 if d==12 else -K*p3*p4 if d==13 else -K*p4**2/2 if d==14 else 0
@table(6*nT,5,15)
def PC(n: Nat, m: Nat, d: Nat) -> Real:
    return pc0(KK(n%6), MP(n,0), MP(n,1), MP(n,2), MP(n,3), MP(n,4), MP(n,5), d) if m==0 else -pc0(KK(n%6), MP(n,0), MP(n,1), MP(n,2), MP(n,3), MP(n,4), MP(n,5), d) if m==1 else pc1(KK(n%6), MP(n,0), MP(n,1), MP(n,2), MP(n,3), MP(n,4), MP(n,5), d) if m==2 else -pc1(KK(n%6), MP(n,0), MP(n,1), MP(n,2), MP(n,3), MP(n,4), MP(n,5), d) if m==3 else pc2(KK(n%6), MP(n,0), MP(n,1), MP(n,2), MP(n,3), MP(n,4), MP(n,5), d)
def cell(n: Nat, m: Nat, w: Nat) -> Real:
    @table(16)
    def b(e: Nat) -> Real:
        return sum(PC(n,m,d)*((1/256)**e*(w/256)**(d+1-e)*choose(d+1,e)) for d in range(15))
    return min(b(0)-(real(KD(n,m,w))-1099511627776)/1073741824, sum(b(e) for e in range(16))-(real(KD(n,m,w+1))-1099511627776)/1073741824)-sum(abs(b(e))*(e-1)/4 for e in range(16))
@table(256,257,6*nT,3)
def SL(i: Nat, j: Nat, n: Nat, m: Nat) -> Nat:
    return 2147483648 if i==0 or j<=i else (KD(n,2*m,i)*j+4398046511104*(j-i)-KD(n,2*m,j)*i)//(2560*(j-i))
def low(n: Nat, m: Nat, b: Nat, j: Nat, k: Nat) -> Nat:
    return 4294967296 if k==0 else min((KD(n,m,j+1-k)+2147483648*(j+1-k)+21474836480*(255+k-j)-(b*10*(255+k-j)+1099511627776))//(j+1-k), low(n,m,b,j,k-1))
@table(256,257,6*nT,5)
def LO(i: Nat, j: Nat, n: Nat, m: Nat) -> Nat:
    return 0 if j<=i else low(n,m,SL(i,j,n,m//2) if m%2==0 else 4294967296-SL(i,j,n,m//2),j,j+1-max(i,1))
def fld(i: Nat, j: Nat, n: Nat, e: Nat) -> Nat:
    return SL(i,j,n,e//3) if e%3==1 else LO(i,j,n,4) if e==6 else (LO(i,j,n,e//3*2)+4294967296-LO(i,j,n,e//3*2+1))//2 if e%3==0 else (4294967296-LO(i,j,n,e//3*2+1)-LO(i,j,n,e//3*2))//2+1
@table(256,257,6*nT,4)
def TB(i: Nat, j: Nat, n: Nat, e: Nat) -> Nat:
    return 0 if j<=i else fld(i,j,n,2*e)*4294967296+fld(i,j,n,2*e+1)
def ck(i: Nat, j: Nat, n: Nat, m: Nat, ap: Nat, an: Nat, bp: Nat, bn: Nat) -> Nat:
    return ((bp-bn)+(bn-bp) if i==0 else 0)+sum(ap*(i+w)+bp*10*(256-(i+w))+1099511627776-(an*(i+w)+bn*10*(256-(i+w))+KD(n,m,i+w)) for w in range(j+1-i))
def ck2(i: Nat, j: Nat, n: Nat, m: Nat, a: Nat, b: Nat, e: Nat) -> Nat:
    return ck(i,j,n,m,a,2147483648+e,b,2147483648)+ck(i,j,n,m+1,2147483648,a+e,2147483648,b)
def ck3(i: Nat, j: Nat, n: Nat) -> Nat:
    return ck2(i,j,n,0,TB(i,j,n,0)//4294967296,TB(i,j,n,0)%4294967296,TB(i,j,n,1)//4294967296)+ck2(i,j,n,2,TB(i,j,n,1)%4294967296,TB(i,j,n,2)//4294967296,TB(i,j,n,2)%4294967296)+ck(i,j,n,4,TB(i,j,n,3)//4294967296,2147483648,TB(i,j,n,3)%4294967296,2147483648)
assert 0<nT and ET(0)==0 and all(ET(i)<=4194304*exp(i/256-32) and 4194304*exp(i/256-32)<=ET(i)+1 for i in range(9217))
assert all(0<=cell(n,m,w+1) for n in range(6*nT) for m in range(5) for w in range(255))
assert all((real(KD(n,m,1))-1099511627776)/4194304<=PC(n,m,0)-sum(abs(PC(n,m,d+1))*(1/256)**(d+1) for d in range(14)) for n in range(6*nT) for m in range(5))
assert all(j<=i or ck3(i,j,n)==0 for i in range(256) for j in range(257) for n in range(6*nT))
assert all(EP(n%6)/4194304<=KK(n%6)*(MP(n,0)+MP(n,1)+MP(n,2)+MP(n,3)+MP(n,4))+QQ(n%6) for n in range(6*nT))
def el(p: Nat, n: Nat) -> Nat:
    x = min(p+134217728-n,150994944)
    return ET(x//16384)*(4194304+x%16384)//4194304
def eu(p: Nat, n: Nat) -> Nat:
    x = min(p+134217728-n,150994944)
    return (ET(x//16384)+1)*(4194368+x%16384)//4194304+1
def ilo(u: Nat, c: Nat, h: Nat) -> Nat:
    return min(255,10737418240//(c+h+41943040)) if u==0 else 0
def ihi(i: Nat, c: Nat, h: Nat) -> Nat:
    return min(256,max(i,10737418240//(c-h+41943040))+1)
def rh(u: Nat, c: Nat, h: Nat, e: Nat, k: Nat) -> Nat:
    return (c+h)*4194304//(c+h+(e-k))+1 if u==0 else 4194304
def hp0(a0: Nat, a1: Nat, a2: Nat) -> Nat:
    return ((a0*4194304)+(a1*a2))
def hp1(a0: Nat, a1: Nat) -> Nat:
    return ((2147483648*4194304)+(a0*a1))
def hp2(a0: Nat, a1: Nat, a2: Nat, a3: Nat) -> Nat:
    return ((a0*4194304)+((a1+a2)*a3))//4194304+1
def hp3(a0: Nat, a1: Nat, a2: Nat, a3: Nat) -> Nat:
    return ((a0*a1)+(a2*a3))
def hp4(a0: Nat, a1: Nat) -> Nat:
    return (a0*a1)//4194304+1
def hp5(a0: Nat, a1: Nat, a2: Nat, a3: Nat, a4: Nat, a5: Nat) -> Nat:
    return (((a0+a1)*a2)+((a3+a4)*a5))//4194304+1
def hp6(a0: Nat, a1: Nat, a2: Nat, a3: Nat, a4: Nat, a5: Nat, a6: Nat, a7: Nat) -> Nat:
    return ((((a0+a1)*a2)+((a3+a4)*a5))+(a6*((a7+a2)+1)))
def hp7(a0: Nat, a1: Nat, a2: Nat, a3: Nat, a4: Nat, a5: Nat, a6: Nat, a7: Nat, a8: Nat, a9: Nat, a10: Nat, a11: Nat, a12: Nat, a13: Nat, a14: Nat, a15: Nat) -> Nat:
    return (((((a0*a1)+(a2*a3))+((a4*a5)+(a6*a7)))+((a8*a9)+(a10*a11)))+((a12*a13)+(a14*a15)))
def hp8(a0: Nat, a1: Nat, a2: Nat, a3: Nat, a4: Nat, a5: Nat, a6: Nat, a7: Nat, a8: Nat, a9: Nat, a10: Nat, a11: Nat, a12: Nat, a13: Nat, a14: Nat, a15: Nat, a16: Nat, a17: Nat, a18: Nat, a19: Nat, a20: Nat, a21: Nat, a22: Nat, a23: Nat, a24: Nat, a25: Nat, a26: Nat, a27: Nat, a28: Nat, a29: Nat, a30: Nat, a31: Nat, a32: Nat, a33: Nat, a34: Nat, a35: Nat) -> Nat:
    return ((((((((((((a0+a1)+a2)+a3)+a4)+a5)+a6)+a7)+a8)+a9)+a10)+a11)+((((((((a12+a13)*a14)+(1*a15))+(((a16+a17)*a18)+(1*a19)))+(((a20+a21)*a22)+(1*a23)))+(((a24+a25)*a26)+(1*a27)))+(((a28+a29)*a30)+(1*a31)))+(((a32+a33)*a34)+(1*a35))))
def hp9(a0: Nat, a1: Nat, a2: Nat, a3: Nat, a4: Nat, a5: Nat, a6: Nat, a7: Nat, a8: Nat, a9: Nat, a10: Nat, a11: Nat, a12: Nat) -> Nat:
    return ((a0+a0)+((((((1*(a1+a2))+(1*(a3+a4)))+(1*(a5+a6)))+(1*(a7+a8)))+(1*(a9+a10)))+(1*(a11+a12))))
def hp10(a0: Nat, a1: Nat, a2: Nat, a3: Nat, a4: Nat, a5: Nat) -> Nat:
    return (((a0*a1)+(a2*a3))+(a4*a5))
def hp11(a0: Nat, a1: Nat, a2: Nat) -> Nat:
    return ((a0+a1)+a2)
def hp12(a0: Nat, a1: Nat, a2: Nat, a3: Nat) -> Nat:
    return (((a0+a1)+a2)+a3)
def hp13(a0: Nat, a1: Nat, a2: Nat, a3: Nat, a4: Nat) -> Nat:
    return ((a0*4194304)+(((a1+a1)*a2)+((a3+a3)*a4)))
def hp14(a0: Nat, a1: Nat, a2: Nat, a3: Nat, a4: Nat, a5: Nat) -> Nat:
    return (((a0+a1)*4194304)+(((a2+a2)*a3)+((a4+a4)*a5)))
def hp15(a0: Nat, a1: Nat, a2: Nat, a3: Nat) -> Nat:
    return ((((a0+a1)+a2)+a3)+a3)
def hp16(a0: Nat, a1: Nat, a2: Nat, a3: Nat, a4: Nat) -> Nat:
    return (((((a0+a1)+a2)+a3)+a4)+a4)
def hp17(a0: Nat, a1: Nat, a2: Nat, a3: Nat, a4: Nat, a5: Nat, a6: Nat, a7: Nat) -> Nat:
    return ((((((((1*a0)+(1*a1))+(1*a2))+(1*a3))+(1*a4))+(1*a5))+(1*a6))+a7)
def hp18(a0: Nat, a1: Nat, a2: Nat, a3: Nat, a4: Nat, a5: Nat) -> Nat:
    return (((((a0+a1)+a2)+a3)+a4)+a5)-((((((2147483648+2147483648)+2147483648)+2147483648)+2147483648)+2147483648)+1)
def hp19(a0: Nat, a1: Nat, a2: Nat, a3: Nat, a4: Nat, a5: Nat) -> Nat:
    return ((((((2147483648+2147483648)+2147483648)+2147483648)+2147483648)+2147483648)+1)-(((((a0+a1)+a2)+a3)+a4)+a5)
def hp20(a0: Nat, a1: Nat, a2: Nat, a3: Nat, a4: Nat, a5: Nat, a6: Nat, a7: Nat, a8: Nat, a9: Nat, a10: Nat, a11: Nat, a12: Nat, a13: Nat, a14: Nat, a15: Nat, a16: Nat, a17: Nat, a18: Nat, a19: Nat, a20: Nat, a21: Nat, a22: Nat, a23: Nat, a24: Nat, a25: Nat, a26: Nat, a27: Nat, a28: Nat, a29: Nat, a30: Nat, a31: Nat, a32: Nat, a33: Nat, a34: Nat, a35: Nat, a36: Nat, a37: Nat) -> Nat:
    return ((a0+(a1*4194304))+(((((((a2*a3)+((a4*a5)+(a6*a7)))+((a8*a9)+((a10*a11)+(a12*a13))))+((a14*a15)+((a16*a17)+(a18*a19))))+((a20*a21)+((a22*a23)+(a24*a25))))+((a26*a27)+((a28*a29)+(a30*a31))))+((a32*a33)+((a34*a35)+(a36*a37)))))
def hp21(a0: Nat, a1: Nat, a2: Nat, a3: Nat, a4: Nat, a5: Nat, a6: Nat, a7: Nat, a8: Nat, a9: Nat, a10: Nat, a11: Nat, a12: Nat, a13: Nat, a14: Nat, a15: Nat, a16: Nat, a17: Nat, a18: Nat, a19: Nat, a20: Nat, a21: Nat, a22: Nat, a23: Nat, a24: Nat, a25: Nat, a26: Nat, a27: Nat, a28: Nat, a29: Nat, a30: Nat, a31: Nat, a32: Nat, a33: Nat, a34: Nat, a35: Nat, a36: Nat, a37: Nat, a38: Nat) -> Nat:
    return (((a0+(a1*4194304))+(((((((a2*a3)+((a4*a5)+(a6*a7)))+((a8*a9)+((a10*a11)+(a12*a13))))+((a14*a15)+((a16*a17)+(a18*a19))))+((a20*a21)+((a22*a23)+(a24*a25))))+((a26*a27)+((a28*a29)+(a30*a31))))+((a32*a33)+((a34*a35)+(a36*a37)))))+a38)
def hp22(a0: Nat, a1: Nat, a2: Nat, a3: Nat, a4: Nat, a5: Nat, a6: Nat, a7: Nat) -> Nat:
    return (a0+(((((2147483648+2147483648)+2147483648)+2147483648)+2147483648)+2147483648))-(a1+(((((a2+a3)+a4)+a5)+a6)+a7))
def hp23(a0: Nat, a1: Nat, a2: Nat, a3: Nat, a4: Nat, a5: Nat, a6: Nat, a7: Nat) -> Nat:
    return (a0+(((((a1+a2)+a3)+a4)+a5)+a6))-(a7+(((((2147483648+2147483648)+2147483648)+2147483648)+2147483648)+2147483648))
def hp24(a0: Nat, a1: Nat, a2: Nat, a3: Nat, a4: Nat, a5: Nat, a6: Nat, a7: Nat, a8: Nat, a9: Nat, a10: Nat, a11: Nat, a12: Nat) -> Nat:
    return ((a0*4194304)+((((((a1*a2)+(a3*a4))+(a5*a6))+(a7*a8))+(a9*a10))+(a11*a12)))
def hp25(a0: Nat, a1: Nat, a2: Nat, a3: Nat, a4: Nat, a5: Nat) -> Nat:
    return ((a0+a1)+a2)-((a3+a4)+a5)
def hp26(a0: Nat, a1: Nat, a2: Nat, a3: Nat, a4: Nat, a5: Nat, a6: Nat, a7: Nat) -> Nat:
    return (((a0+a1)+a2)+a3)-(((a4+a5)+a6)+a7)
def hp27(a0: Nat, a1: Nat, a2: Nat, a3: Nat, a4: Nat, a5: Nat) -> Nat:
    return (1+(((((a0+a1)+a2)+a3)+a4)+a5))
def hp28(a0: Nat, a1: Nat, a2: Nat, a3: Nat, a4: Nat, a5: Nat, a6: Nat, a7: Nat, a8: Nat, a9: Nat, a10: Nat, a11: Nat, a12: Nat, a13: Nat, a14: Nat, a15: Nat, a16: Nat, a17: Nat, a18: Nat, a19: Nat, a20: Nat) -> Nat:
    return ((((((((a0+a1)*a2)+((a3+a4)*a5))+((a6+a7)*a8))+((a9+a10)*a11))+((a12+a13)*a14))+((a15+a16)*a17))+((a18+a19)*a20))//4194304+1
def hp29(a0: Nat, a1: Nat, a2: Nat) -> Nat:
    return ((a0*4194304)-((a1*4194304)+(a1*a2)))//4194304+1
def hp30(a0: Nat, a1: Nat, a2: Nat) -> Nat:
    return (((a0*4194304)+(a1*a2))-(a1*4194304))//4194304+1
def hp31(a0: Nat, a1: Nat, a2: Nat, a3: Nat, a4: Nat, a5: Nat, a6: Nat, a7: Nat, a8: Nat, a9: Nat) -> Nat:
    return (((a0*4194304)+(a1*a2))+(((((((1*a3)+(1*a4))+(1*a5))+(1*a6))+(1*a7))+(1*a8))+(1*a9)))//4194304+1
def hp32(a0: Nat, a1: Nat, a2: Nat, a3: Nat, a4: Nat, a5: Nat, a6: Nat, a7: Nat, a8: Nat, a9: Nat, a10: Nat, a11: Nat, a12: Nat, a13: Nat, a14: Nat, a15: Nat, a16: Nat, a17: Nat, a18: Nat, a19: Nat, a20: Nat) -> Nat:
    return (((((((((a0+a1)*a2)+((a3+a4)*a5))+((a6+a7)*a8))+((a9+a10)*a11))+((a12+a13)*a14))+((a15+a16)*a17))+((a18+a19)*a20))+(((((((1*a2)+(1*a5))+(1*a8))+(1*a11))+(1*a14))+(1*a17))+(1*a20)))//4194304+1
def hp33(a0: Nat, a1: Nat, a2: Nat, a3: Nat) -> Nat:
    return (a0*((a1+a2)+a3))
def hp34(a0: Nat, a1: Nat, a2: Nat) -> Nat:
    return ((a0*a1)+a2)
def hp35(a0: Nat, a1: Nat, a2: Nat, a3: Nat, a4: Nat) -> Nat:
    return ((((a0*a1)+a2)+(a3*4194304))+a4)
def hp36(a0: Nat, a1: Nat, a2: Nat, a3: Nat, a4: Nat, a5: Nat, a6: Nat) -> Nat:
    return (((a0*a1)+((a2*a3)+(a4*a5)))+a6)
def fin(Gcp: Nat, Gcn: Nat, Gg0p: Nat, Gg0n: Nat, Gg1p: Nat, Gg1n: Nat, Gg2p: Nat, Gg2n: Nat, Gg3p: Nat, Gg3n: Nat, Gg4p: Nat, Gg4n: Nat, Gg5p: Nat, Gg5n: Nat, Gg6p: Nat, Gg6n: Nat, bad: Nat, h0: Nat, h1: Nat, h2: Nat, h3: Nat, h4: Nat, h5: Nat, h6: Nat) -> Nat:
    v1 = Gg0p
    v2 = Gg0n
    v4 = (v1-v2)//4194304
    v5 = (v2-v1)//4194304
    v7 = Gg1p
    v8 = Gg1n
    v10 = (v7-v8)//4194304
    v11 = (v8-v7)//4194304
    v13 = Gg2p
    v14 = Gg2n
    v16 = (v13-v14)//4194304
    v17 = (v14-v13)//4194304
    v19 = Gg3p
    … (14 more lines like those above)
    v41 = (v38-v37)//4194304
    v43 = (((((((((v4+v5)*h0)+((v10+v11)*h1))+((v16+v17)*h2))+((v22+v23)*h3))+((v28+v29)*h4))+((v34+v35)*h5))+((v40+v41)*h6))+(((((((1*h0)+(1*h1))+(1*h2))+(1*h3))+(1*h4))+(1*h5))+(1*h6)))//4194304+1
    return ((v43*4194304)+Gcn)-Gcp if bad==0 else 1125899906842624
def term0(k: Nat, Gcp: Nat, Gcn: Nat, Gg0p: Nat, Gg0n: Nat, Gg1p: Nat, Gg1n: Nat, Gg2p: Nat, Gg2n: Nat, Gg3p: Nat, Gg3n: Nat, Gg4p: Nat, Gg4n: Nat, Gg5p: Nat, Gg5n: Nat, Gg6p: Nat, Gg6n: Nat, bad: Nat, h0: Nat, h1: Nat, h2: Nat, h3: Nat, h4: Nat, h5: Nat, h6: Nat, rc0: Nat, rc1: Nat, rc2: Nat, rc3: Nat, rc4: Nat, rc5: Nat, ha0: Nat, ha1: Nat, ha2: Nat, ha3: Nat, ha4: Nat, ha5: Nat, scp: Nat, scn: Nat, sg0p: Nat, sg0n: Nat, sg1p: Nat, sg1n: Nat, sg2p: Nat, sg2n: Nat, sg3p: Nat, sg3n: Nat, sg4p: Nat, sg4n: Nat, sg5p: Nat, sg5n: Nat, u0: Nat, u1: Nat, u2: Nat, u3: Nat, u4: Nat, u5: Nat, C0p: Nat, C0n: Nat, C1p: Nat, C1n: Nat, C2p: Nat, C2n: Nat, C3p: Nat, C3n: Nat, C4p: Nat, C4n: Nat, C5p: Nat, C5n: Nat, C6p: Nat, C6n: Nat, C7p: Nat, C7n: Nat, C8p: Nat, C8n: Nat, C9p: Nat, C9n: Nat, C10p: Nat, C10n: Nat, C11p: Nat, C11n: Nat, cg0_0: Nat, cg0_1: Nat, cg0_2: Nat, cg1_0: Nat, cg1_1: Nat, cg1_2: Nat, cg2_0: Nat, cg2_1: Nat, cg2_2: Nat, cg3_0: Nat, cg3_1: Nat, cg3_2: Nat, cg4_0: Nat, cg4_1: Nat, cg4_2: Nat, cg5_0: Nat, cg5_1: Nat, cg5_2: Nat, cg6_0: Nat, cg6_1: Nat, cg6_2: Nat, cg7_0: Nat, cg7_1: Nat, cg7_2: Nat, cg8_0: Nat, cg8_1: Nat, cg8_2: Nat, cg9_0: Nat, cg9_1: Nat, cg9_2: Nat, cg10_0: Nat, cg10_1: Nat, cg10_2: Nat, cg11_0: Nat, cg11_1: Nat, cg11_2: Nat, cr0: Nat, cr1: Nat, cr2: Nat, cr3: Nat, cr4: Nat, cr5: Nat, cr6: Nat, cr7: Nat, cr8: Nat, cr9: Nat, cr10: Nat, cr11: Nat, cR0: Nat, cR1: Nat, cR2: Nat, cR3: Nat, cR4: Nat, cR5: Nat, cR6: Nat, cR7: Nat, cR8: Nat, cR9: Nat, cR10: Nat, cR11: Nat, ezp: Nat, ezn: Nat, sl0: Nat, sl1: Nat, sl2: Nat, sl3: Nat, sl4: Nat, sl5: Nat, i0: Nat, j0: Nat, i1: Nat, j1: Nat, i2: Nat, j2: Nat, i3: Nat, j3: Nat, i4: Nat, j4: Nat, i5: Nat, j5: Nat) -> Nat:
    return 1
def term1(k: Nat, Gcp: Nat, Gcn: Nat, Gg0p: Nat, Gg0n: Nat, Gg1p: Nat, Gg1n: Nat, Gg2p: Nat, Gg2n: Nat, Gg3p: Nat, Gg3n: Nat, Gg4p: Nat, Gg4n: Nat, Gg5p: Nat, Gg5n: Nat, Gg6p: Nat, Gg6n: Nat, bad: Nat, h0: Nat, h1: Nat, h2: Nat, h3: Nat, h4: Nat, h5: Nat, h6: Nat, rc0: Nat, rc1: Nat, rc2: Nat, rc3: Nat, rc4: Nat, rc5: Nat, ha0: Nat, ha1: Nat, ha2: Nat, ha3: Nat, ha4: Nat, ha5: Nat, scp: Nat, scn: Nat, sg0p: Nat, sg0n: Nat, sg1p: Nat, sg1n: Nat, sg2p: Nat, sg2n: Nat, sg3p: Nat, sg3n: Nat, sg4p: Nat, sg4n: Nat, sg5p: Nat, sg5n: Nat, u0: Nat, u1: Nat, u2: Nat, u3: Nat, u4: Nat, u5: Nat, C0p: Nat, C0n: Nat, C1p: Nat, C1n: Nat, C2p: Nat, C2n: Nat, C3p: Nat, C3n: Nat, C4p: Nat, C4n: Nat, C5p: Nat, C5n: Nat, C6p: Nat, C6n: Nat, C7p: Nat, C7n: Nat, C8p: Nat, C8n: Nat, C9p: Nat, C9n: Nat, C10p: Nat, C10n: Nat, C11p: Nat, C11n: Nat, cg0_0: Nat, cg0_1: Nat, cg0_2: Nat, cg1_0: Nat, cg1_1: Nat, cg1_2… (the rest is unrolled code or a table)
# Left out here: 4275 repetitive lines, which define term2, term3, term4, term5, term6, term7, term8, term9, term10.

def leaf(l0: Nat, l1: Nat, l2: Nat, l3: Nat, l4: Nat, l5: Nat, l6: Nat, h0: Nat, h1: Nat, h2: Nat, h3: Nat, h4: Nat, h5: Nat, h6: Nat, sp: Nat, sn: Nat, sg0: Nat, sg1: Nat, sg2: Nat, sg3: Nat, sg4: Nat, sg5: Nat) -> Nat:
    v812 = sp-sn
    v813 = sn-sp
    v815 = sg0-2147483648
    v816 = 2147483648-sg0
    v818 = sg1-2147483648
    v819 = 2147483648-sg1
    v821 = sg2-2147483648
    v822 = 2147483648-sg2
    v824 = sg3-2147483648
    v825 = 2147483648-sg3
    v827 = sg4-2147483648
    v828 = 2147483648-sg4
    v830 = sg5-2147483648
    v831 = 2147483648-sg5
    v833 = 1 if h0==0 else 0
    v834 = 1 if h1==0 else 0
    v835 = 1 if h2==0 else 0
    v836 = 1 if h3==0 else 0
    v837 = 1 if h4==0 else 0
    v838 = 1 if h5==0 else 0
    v839 = 1 if h6==0 else 0
    v840 = (l0+h0)
    v842 = (l1+h1)
    v844 = (l2+h2)
    v846 = (l3+h3)
    v848 = (l4+h4)
    v850 = (l5+h5)
    v852 = (l6+h… (the rest is unrolled code or a table)
def pre(k: Nat, m: Nat, w: Nat, g0: Nat, g1: Nat, g2: Nat, g3: Nat, g4: Nat, g5: Nat, i0: Nat, j0: Nat, rc0: Nat, i1: Nat, j1: Nat, rc1: Nat, i2: Nat, j2: Nat, rc2: Nat, i3: Nat, j3: Nat, rc3: Nat, i4: Nat, j4: Nat, rc4: Nat, i5: Nat, j5: Nat, rc5: Nat, l0: Nat, l1: Nat, l2: Nat, l3: Nat, l4: Nat, l5: Nat, l6: Nat, h0: Nat, h1: Nat, h2: Nat, h3: Nat, h4: Nat, h5: Nat, h6: Nat) -> Nat:
    t0 = TB(i0,j0,ix(k,0),0)
    t1 = TB(i1,j1,ix(k,1),0)
    t2 = TB(i2,j2,ix(k,2),0)
    t3 = TB(i3,j3,ix(k,3),0)
    t4 = TB(i4,j4,ix(k,4),0)
    t5 = TB(i5,j5,ix(k,5),0)
    s = t0//4294967296+t0%4294967296*(rc0//64)//65536+t1//4294967296+t1%4294967296*(rc1//64)//65536+t2//4294967296+t2%4294967296*(rc2//64)//65536+t3//4294967296+t3%4294967296*(rc3//64)//65536+t4//4294967296+t4%4294967296*(rc4//64)//65536+t5//4294967296+t5%4294967296*(rc5//64)//65536-(rc0//64+rc1//64+rc2//64+rc3//64+rc4//64+rc5//64)*32768
    b = el(min(m,s),s)
    z = w*el(min(m,s),m)//4194304+b
    t = b*4194304//z
    n0 = (g0*(4194304-t)+t0%4294967296*t+2097152)//4194304
    n1 = (g1*(4194304-t)+t1%4294967296*t+2097152)//4194304
    n2 = (g2*(4194304-t)+t2%4294967296*t+2097152)//4194304
    n3 = (g3*(4194304-t)+t3%4294967296*t+2097152)//4194304
    n4 = (g4*(4194304-t)+t4%4294967296*t+2097152)//4194304
    n5 = (g5*(4194304-t)+t5%4294967296*t+2097152)//4194304
    return leaf(l0, l1, l2, l3, l4, l5, l6, h0, h1, h2, h3, h4, h5, h6, min(m,s), 12884901888+LG(z//4096), n0, n1, n2, n3, n4, n5) if k==0 else pre(k-1, min(m,s), z, n0, n1, n2, n3, n4, n5, i0, j0, rc0, i1, j1, rc1, i2, j2, rc2, i3, j3, rc3, i4, j4, rc4, i5, j5, rc5, l0, l1, l2, l3, l4, l5, l6, h0, h1, h2, h3, h4, h5, h6)
def test(l0: Nat, l1: Nat, l2: Nat, l3: Nat, l4: Nat, l5: Nat, l6: Nat, h0: Nat, h1: Nat, h2: Nat, h3: Nat, h4: Nat, h5: Nat, h6: Nat) -> Nat:
    rc0 = (l0+h0+l3+h3+l5+h5+l6+h6)
    i0 = ilo(((1-h0)+(1-h3)+(1-h5)+(1-h6)),rc0,(h0+h3+h5+h6))
    j0 = ihi(i0,rc0,(h0+h3+h5+h6))
    rc1 = (l1+h1+l3+h3+l4+h4+l6+h6)
    i1 = ilo(((1-h1)+(1-h3)+(1-h4)+(1-h6)),rc1,(h1+h3+h4+h6))
    j1 = ihi(i1,rc1,(h1+h3+h4+h6))
    rc2 = (l2+h2+l3+h3+l4+h4+l5+h5)
    i2 = ilo(((1-h2)+(1-h3)+(1-h4)+(1-h5)),rc2,(h2+h3+h4+h5))
    j2 = ihi(i2,rc2,(h2+h3+h4+h5))
    rc3 = (l0+h0+l1+h1+l4+h4+l5+h5)
    i3 = ilo(((1-h0)+(1-h1)+(1-h4)+(1-h5)),rc3,(h0+h1+h4+h5))
    j3 = ihi(i3,rc3,(h0+h1+h4+h5))
    rc4 = (l0+h0+l2+h2+l4+h4+l6+h6)
    i4 = ilo(((1-h0)+(1-h2)+(1-h4)+(1-h6)),rc4,(h0+h2+h4+h6))
    j4 = ihi(i4,rc4,(h0+h2+h4+h6))
    rc5 = (l1+h1+l2+h2+l5+h5+l6+h6)
    i5 = ilo(((1-h1)+(1-h2)+(1-h5)+(1-h6)),rc5,(h1+h2+h5+h6))
    j5 = ihi(i5,rc5,(h1+h2+h5+h6))
    return pre(2*nT-1, 1099511627776, 0, 0, 0, 0, 0, 0, 0, i0, j0, rc0, i1, j1, rc1, i2, j2, rc2, i3, j3, rc3, i4, j4, rc4, i5, j5, rc5, l0, l1, l2, l3, l4, l5, l6, h0, h1, h2, h3, h4, h5, h6)
def pick(l0: Nat, l1: Nat, l2: Nat, l3: Nat, l4: Nat, l5: Nat, l6: Nat, h0: Nat, h1: Nat, h2: Nat, h3: Nat, h4: Nat, h5: Nat, h6: Nat) -> Nat:
    w0 = HW(0,34359738368//((l0+h0+l3+h3+l5+h5+l6+h6)+8388608))
    w1 = HW(1,34359738368//((l1+h1+l3+h3+l4+h4+l6+h6)+8388608))
    w2 = HW(2,34359738368//((l2+h2+l3+h3+l4+h4+l5+h5)+8388608))
    w3 = HW(3,34359738368//((l0+h0+l1+h1+l4+h4+l5+h5)+8388608))
    w4 = HW(4,34359738368//((l0+h0+l2+h2+l4+h4+l6+h6)+8388608))
    w5 = HW(5,34359738368//((l1+h1+l2+h2+l5+h5+l6+h6)+8388608))
    x0 = 34359738368//(l0+h0+8388608)
    x1 = 34359738368//(l1+h1+8388608)
    x2 = 34359738368//(l2+h2+8388608)
    x3 = 34359738368//(l3+h3+8388608)
    x4 = 34359738368//(l4+h4+8388608)
    x5 = 34359738368//(l5+h5+8388608)
    x6 = 34359738368//(l6+h6+8388608)
    x7 = 34359738368//((l0+h0+l3+h3+l5+h5+l6+h6)+8388608)
    x8 = 34359738368//((l1+h1+l3+h3+l4+h4+l6+h6)+8388608)
    x9 = 34359738368//((l2+h2+l3+h3+l4+h4+l5+h5)+8388608)
    x10 = 34359738368//((l0+h0+l1+h1+l4+h4+l5+h5)+8388608)
    x11 = 34359738368//((l0+h0+l2+h2+l4+h4+l6+h6)+8388608)
    x12 = 34359738368//((l1+h1+l2+h2+l5+h5+l6+h6)+8388608)
    z0 = HT(0,x0,0)+HT(1,x1,0)+HT(2,x2,0)+HT(3,x3,0)+HT(4,x4,0)+HT(5,x5,0)+HT(6,x6,0)+HT(7,x7,0)+HT(8,x8,0)+HT(9,x9,0)+HT(10,x10,0)+HT(11,x11,0)+HT(12,x12,0)
    z1 = HT(0,x0,1)+HT(1,x1,1)+HT(2,x2,1)+HT(3,x3,1)+HT(4,x4,1)+HT(5,x5,1)+HT(6,x6,1)+HT(7,x7,1)+HT(8,x8,1)+HT(9,x9,1)+HT(10,x10,1)+HT(11,x11,1)+HT(12,x12,1)
    s0 = (h0*(w0+w3+w4)//4194304*ET(z0//1%65536-19456) if h0>0 else 288230376151711744 if l0==0 else 0 if l0>=1073741824 else 144115188075855872//l0*4194304)*8+0
    s1 = (h1*(w1+w3+w5)//4194304*ET(z0//65536%65536-19456) if h1>0 else 288230376151711744 if l1==0 else 0 if l1>=1073741824 else 144115188075855872//l1*4194304)*8+1
    s2 = (h2*(w2+w4+w5)//4194304*ET(z0//4294967296%65536-19456) if h2>0 else 288230376151711744 if l2==0 else 0 if l2>=1073741824 else 144115188075855872//l2*4194304)*8+2
    s3 = (h3*(w0+w1+w2)//4194304*ET(z0//281474976710656%65536-19456) if h3>0 else 288230376151711744 if l3==0 else 0 if l3>=1073741824 else 144115188075855872//l3*4194304)*8+3
    s4 = (h4*(w1+w2+w3+w4)//4194304*ET(z1//1%65536-19456) if h4>0 else 288230376151711744 if l4==0 else 0 if l4>=1073741824 else 144115188075855872//l4*4194304)*8+4
    s5 = (h5*(w0+w2+w3+w5)//4194304*ET(z1//65536%65536-19456) if h5>0 else 288230376151711744 if l5==0 else 0 if l5>=1073741824 else 144115188075855872//l5*4194304)*8+5
    s6 = (h6*(w0+w1+w4+w5)//4194304*ET(z1//4294967296%65536-19456) if h6>0 else 288230376151711744 if l6==0 else 0 if l6>=1073741824 else 144115188075855872//l6*4194304)*8+6
    return max(max(max(s0,s1),max(s2,s3)),max(max(s4,s5),s6))%8
def hf(l: Nat, h: Nat) -> Nat:
    return max(l//2,16777216) if h==0 else (h+1)//2
def nl(s: Nat, i: Nat, b: Nat, l: Nat, h: Nat) -> Nat:
    return l+2*hf(l,h) if s==i and b==1 else l
def nh(s: Nat, i: Nat, b: Nat, l: Nat, h: Nat) -> Nat:
    return (0 if h==0 and b==1 else hf(l,h)) if s==i else h
def tree(f: Nat, t: Nat, i: Nat, k: Nat, l0: Nat, l1: Nat, l2: Nat, l3: Nat, l4: Nat, l5: Nat, l6: Nat, h0: Nat, h1: Nat, h2: Nat, h3: Nat, h4: Nat, h5: Nat, h6: Nat) -> Nat:
    v = test(l0, l1, l2, l3, l4, l5, l6, h0, h1, h2, h3, h4, h5, h6) if t+k==0 else 1
    s = pick(l0, l1, l2, l3, l4, l5, l6, h0, h1, h2, h3, h4, h5, h6)
    q = k-1 if k>0 else 3 if v>CN(16) else 2 if v>CN(17) else 1 if v>CN(18) else 0
    b = 0 if t==0 else i%2
    return 1 if f==0 else 0 if v==0 or (h1>0 and l1+2*h1<=l0) else (0 if t>0 else tree(f-1,0,0,q,nl(s,0,1,l0,h0), nl(s,1,1,l1,h1), nl(s,2,1,l2,h2), nl(s,3,1,l3,h3), nl(s,4,1,l4,h4), nl(s,5,1,l5,h5), nl(s,6,1,l6,h6),nh(s,0,1,l0,h0), nh(s,1,1,l1,h1), nh(s,2,1,l2,h2), nh(s,3,1,l3,h3), nh(s,4,1,l4,h4), nh(s,5,1,l5,h5), nh(s,6,1,l6,h6))) if tree(f-1,t-1,i//2,q,nl(s,0,b,l0,h0), nl(s,1,b,l1,h1), nl(s,2,b,l2,h2), nl(s,3,b,l3,h3), nl(s,4,b,l4,h4), nl(s,5,b,l5,h5), nl(s,6,b,l6,h6),nh(s,0,b,l0,h0), nh(s,1,b,l1,h1), nh(s,2,b,l2,h2), nh(s,3,b,l3,h3), nh(s,4,b,l4,h4), nh(s,5,b,l5,h5), nh(s,6,b,l6,h6))==0 else 1
assert all(tree(120,18,i,0,0,0,0,0,0,0,0,0,0,0,0,1,0,0)+tree(120,18,i,0,0,0,0,0,0,0,0,0,0,0,0,0,1,0)+tree(120,18,i,0,0,0,0,0,0,0,0,0,0,0,0,0,0,1)==0 for i in range(262144))
def EL(i: Nat, k: Nat, a: Nat) -> Real: ...
def EC(i: Nat) -> Real: ...
def EN() -> Nat: ...
nE = EN()
def pm(i: Nat, a: Nat) -> Nat:
    return a if i%2==0 or a==2 else 1-a
@table(2*nE,3,3)
def AA(i: Nat, a: Nat, b: Nat) -> Real:
    return sum(EL(i//2,k,pm(i,a))*EL(i//2,k,pm(i,b)) for k in range(3))+(0.000000000001 if a==b else 0)
def CM(i: Nat, j: Nat, a: Nat, b: Nat) -> Real:
    return AA(i,a%3,b%3)+AA(j,a%3,b%3)
def CF(i: Nat, j: Nat, a: Nat, b: Nat) -> Real:
    return CM(i,j,b+1,a+1)*CM(i,j,b+2,a+2)-CM(i,j,b+1,a+2)*CM(i,j,b+2,a+1)
@table(2*nE,2*nE)
def DT(i: Nat, j: Nat) -> Real:
    return sum(CM(i,j,0,a)*CF(i,j,a,0) for a in range(3))
@table(2*nE,2*nE,3,3)
def SI(i: Nat, j: Nat, a: Nat, b: Nat) -> Real:
    return CF(i,j,a,b)/DT(i,j)
def AB(i: Nat, p: Nat, a: Nat) -> Real:
    return AA(i,a,p) if p<3 else -AA(i,a,0)-AA(i,a,1)-AA(i,a,2)
def KE(i: Nat, j: Nat, p: Nat) -> Real:
    return sum(AB(i,p,a)*SI(i,j,a,b)*AB(j,p,b) for a in range(3) for b in range(3))
def SD(i: Nat, j: Nat, a: Nat, b: Nat) -> Real:
    return SI(i,j,a,a)+SI(i,j,b,b)-SI(i,j,a,b)-SI(i,j,b,a)
def SV(i: Nat, j: Nat, a: Nat) -> Real:
    return SI(i,j,a,a) if a<3 else SD(i,j,0,1) if a==3 else SD(i,j,a-4,2)
def EM(i: Nat, j: Nat) -> Real:
    return 3*(km0*KE(i,j,0)+km1*KE(i,j,1)+km2*KE(i,j,2)+km3*KE(i,j,3))+(sum(QQ(a)*sqrt(2/pi)/sqrt(SV(i,j,a)) for a in range(6))+539.2/820)
assert sum(EC(i//2)*EC(j//2)*(1/sqrt(DT(i,j))**3*EM(i,j)) for i in range(2*nE) for j in range(2*nE))<0
assert rhoN<=3082813
```

## Proof

Comments that start with `-->` or `/->` are Lean's own output: what is new in the first goal and its hypotheses before the next tactic, apart from very long entries. In them, … is a subterm that hasn't changed since that goal or hypothesis was last shown.

```lean
noncomputable section
open MeasureTheory Filter Topology Real Set
open scoped RealInnerProductSpace
abbrev R3 := EuclideanSpace ℝ (Fin 3)
variable {Ω : Type*} [MeasurableSpace Ω] {μ : Measure Ω}
def HI (μ : Measure Ω) (f : Ω → ℝ) (v : ℝ) : Prop := Integrable f μ ∧ ∫ x, f x ∂μ = v
lemma HI.add {f g : Ω → ℝ} {a b} (h : HI μ f a) (k : HI μ g b) : HI μ (fun x => f x + g x) (a+b) :=
  ⟨h.1.add k.1, by rw [integral_add h.1 k.1, h.2, k.2]⟩
lemma HI.mul {f : Ω → ℝ} {a} (h : HI μ f a) (c : ℝ) : HI μ (fun x => c * f x) (c*a) :=
  ⟨h.1.const_mul c, by rw [integral_const_mul, h.2]⟩
lemma HI.cg {f g : Ω → ℝ} {a b} (h : HI μ f a) (e : ∀ x, f x = g x) (k : a = b) : HI μ g b := by
  rwa [← funext e, ← k]
lemma HI.sum {ι} (s : Finset ι) {f : ι → Ω → ℝ} {a : ι → ℝ} (h : ∀ i ∈ s, HI μ (f i) (a i)) :
    HI μ (fun x => ∑ i ∈ s, f i x) (∑ i ∈ s, a i) := …  -- left out, as it's much like another proof
def kp : ℝ := √(2/π)
lemma lap_sq {w r : Ω → ℝ} {F : ℝ → ℝ} {d} (hw : ∀ x, 0 ≤ w x)
    (h : ∀ s, 0 ≤ s → HI μ (fun x => w x * exp (-s * r x^2/2)) (F s)) (hd : HasDerivAt F d 0) :
    HI μ (fun x => w x * r x^2) (-2*d) := by
  let s : ℕ → ℝ := fun n => (1/2)^n
  have sp n : 0 < s n := by positivity
  have st : Tendsto s atTop (𝓝[>] 0) := tendsto_pow_atTop_nhdsWithin_zero_of_lt_one (by norm_num) (by norm_num)
  let f : ℕ → Ω → ℝ := fun n x => w x * (2*(1 - exp (-s n * r x^2/2))/s n)
  have hf n : HI μ (f n) (-2*((s n)⁻¹ * (F (s n) - F 0))) :=
    (((h 0 le_rfl).add ((h _ (sp n).le).mul (-1))).mul (2/s n)).cg (fun x => by simp [f]; ring) (by ring)
  have t1 : Tendsto (fun n => ∫ x, f n x ∂μ) atTop (𝓝 (-2*d)) := by
    simp only [fun n => (hf n).2]
    --> ⊢ Tendsto (fun n => -2 * ((s n)⁻¹ * (F (s n) - F 0))) atTop (𝓝 (-2 * d))
    simpa using (hd.tendsto_slope_zero_right.comp st).const_mul (-2)
  have t2 x : Tendsto (fun n => f n x) atTop (𝓝 (w x * r x^2)) := by
    have := ((((hasDerivAt_neg' (0:ℝ)).mul_const (r x^2)).div_const 2).exp.tendsto_slope_zero_right.comp st).const_mul (-2*w x)
    --> this : Tendsto (fun x_1 => -2 * w x * ((fun t => t⁻¹ • (rexp (-(0 + t) * r x ^ 2 / 2) - rexp (-0 * r x ^ 2 / 2))) ∘ s) x_1) atTop (𝓝 (-2 * w x * (rexp (-0 * r x ^ 2 / 2) * (-1 * r x ^ 2 / 2))))
    convert this using 2 <;> simp [f] <;> ring
  have mo x : Monotone fun n => f n x := monotone_nat_of_le_succ fun n => by
    --> x : Ω;  n : ℕ  ⊢ f n x ≤ f (n + 1) x
    apply mul_le_mul_of_nonneg_left _ (hw x)
    --> ⊢ 2 * (1 - rexp (-s n * r x ^ 2 / 2)) / s n ≤ 2 * (1 - rexp (-s (n + 1) * r x ^ 2 / 2)) / s (n + 1)
    have e : s n = 2*s (n+1) := by simp only [s]; /-> ⊢ (1 / 2) ^ n = 2 * (1 / 2) ^ (n + 1) -/ ring
    have : exp (-s n * r x^2/2) = exp (-s (n+1) * r x^2/2)^2 := by rw [← exp_nat_mul, e]; congr 1; push_cast; /-> ⊢ -(2 * s (n + 1)) * r x ^ 2 / 2 = 2 * (-s (n + 1) * r x ^ 2 / 2) -/ ring
    rw [div_le_div_iff₀ (sp _) (sp _), this, e]
    --> ⊢ 2 * (1 - rexp (-s (n + 1) * r x ^ 2 / 2) ^ 2) * s (n + 1) ≤ … * (2 * s (n + 1))
    nlinarith [mul_nonneg (sp (n+1)).le (sq_nonneg (1-exp (-s (n+1) * r x^2/2)))]
  have f0 n x : 0 ≤ f n x := mul_nonneg (hw x) (div_nonneg (mul_nonneg zero_le_two (sub_nonneg.2 (exp_le_one_iff.2 (by nlinarith [sp n, sq_nonneg (r x)])))) (sp n).le)
  have I : Integrable (fun x => w x * r x^2) μ := by
    refine ⟨aestronglyMeasurable_of_tendsto_ae _ (fun n => (hf n).1.1) (.of_forall t2), ?_⟩
    --> ⊢ HasFiniteIntegral (fun x => w x * r x ^ 2) μ
    rw [hasFiniteIntegral_iff_ofReal (.of_forall fun x => mul_nonneg (hw x) (sq_nonneg _))]
    --> ⊢ ∫⁻ (a : Ω), ENNReal.ofReal (w a * r a ^ 2) ∂μ < ⊤
    have := lintegral_tendsto_of_tendsto_of_monotone (μ := μ) (fun n => (hf n).1.1.aemeasurable.ennreal_ofReal)
      (.of_forall fun x a b h => ENNReal.ofReal_le_ofReal (mo x h)) (.of_forall fun x => ENNReal.tendsto_ofReal (t2 x))
    --> this : Tendsto (fun n => ∫⁻ (x : Ω), ENNReal.ofReal (f n x) ∂μ) atTop (𝓝 (∫⁻ (x : Ω), ENNReal.ofReal (w x * r x ^ 2) ∂μ))
    simp only [← fun n => ofReal_integral_eq_lintegral_ofReal (hf n).1 (.of_forall (f0 n))] at this
    --> this : Tendsto (fun n => ENNReal.ofReal (∫ (x : Ω), f n x ∂μ)) atTop …
    rw [tendsto_nhds_unique this (ENNReal.tendsto_ofReal t1)]; /-> ⊢ ENNReal.ofReal (-2 * d) < ⊤ -/ exact ENNReal.ofReal_lt_top
  exact ⟨I, tendsto_nhds_unique (integral_tendsto_of_tendsto_of_monotone (fun n => (hf n).1) I (.of_forall mo) (.of_forall t2)) t1⟩
lemma lap_inv [SFinite μ] {w r : Ω → ℝ} {F G : ℝ → ℝ} {l} (hw : ∀ x, 0 ≤ w x) (mw : Measurable w) (mr : Measurable r) (hr : ∀ x, 0 ≤ r x)
    (h : ∀ s, 0 ≤ s → HI μ (fun x => w x * exp (-s * r x^2/2)) (F s)) (hd : ∀ s, HasDerivAt G (F (s^2)) s)
    (h0 : G 0 = 0) (hl : Tendsto G atTop (𝓝 l)) : HI μ (fun x => w x / r x) (kp*l) := by
  have p (s : ℝ) x : 0 ≤ w x * exp (-s^2 * r x^2/2) := mul_nonneg (hw x) (exp_pos _).le
  have e (s : ℝ) := (h _ (sq_nonneg s)).2
  --> e : ∀ (s : ℝ), ∫ (x : Ω), (fun x => w x * rexp (-s ^ 2 * r x ^ 2 / 2)) x ∂μ = F (s ^ 2)
  have F0 (s : ℝ) : 0 ≤ F (s^2) := e s ▸ integral_nonneg (p s)
  have I : Integrable (Function.uncurry fun (s : ℝ) x => w x * exp (-s^2 * r x^2/2)) ((volume.restrict (Ioi 0)).prod μ) := by
    refine (integrable_prod_iff (Measurable.aestronglyMeasurable (by unfold Function.uncurry; fun_prop))).2 ⟨.of_forall fun s => (h _ (sq_nonneg s)).1, ?_⟩
    --> ⊢ Integrable (fun x => ∫ (y : Ω), ‖Function.uncurry (fun s x => w x * rexp (-s ^ 2 * r x ^ 2 / 2)) (x, y)‖ ∂μ) (volume.restrict (Ioi 0))
    simp only [Function.uncurry, fun s x => norm_of_nonneg (p s x), e]
    --> ⊢ Integrable (fun x => F (x ^ 2)) (volume.restrict (Ioi 0))
    exact integrableOn_Ioi_deriv_of_nonneg' (fun s _ => hd s) (fun s _ => F0 s) hl
  have J := integral_integral_swap I
  --> J : ∫ (x : ℝ) in Ioi 0, ∫ (y : Ω), w y * rexp (-x ^ 2 * r y ^ 2 / 2) ∂μ = ∫ (y : Ω), ∫ (x : ℝ) in Ioi 0, w y * rexp (-x ^ 2 * r y ^ 2 / 2) ∂μ
  simp only [e] at J
  --> J : ∫ (x : ℝ) in Ioi 0, F (x ^ 2) = ∫ (y : Ω), ∫ (x : ℝ) in Ioi 0, w y * rexp (-x ^ 2 * r y ^ 2 / 2) ∂μ
  rw [integral_Ioi_of_hasDerivAt_of_nonneg' (fun s _ => hd s) (fun s _ => F0 s) hl, h0, sub_zero] at J
  --> J : l = ∫ (y : Ω), ∫ (x : ℝ) in Ioi 0, w y * rexp (-x ^ 2 * r y ^ 2 / 2) ∂μ
  refine (HI.mul ⟨I.integral_prod_right, J.symm⟩ kp).cg (fun x => ?_) rfl
  --> x : Ω
  --> ⊢ kp * ∫ (x_1 : ℝ) in Ioi 0, Function.uncurry (fun s x => w x * rexp (-s ^ 2 * r x ^ 2 / 2)) (x_1, x) = w x / r x
  simp only [Function.uncurry, show ∀ s : ℝ, -s^2*r x^2/2 = -(r x^2/2)*s^2 from fun s => by ring]
  --> ⊢ kp * ∫ (x_1 : ℝ) in Ioi 0, w x * rexp (-(r x ^ 2 / 2) * x_1 ^ 2) = w x / r x
  rw [integral_const_mul, integral_gaussian_Ioi]
  --> ⊢ kp * (w x * (√(π / (r x ^ 2 / 2)) / 2)) = w x / r x
  have : kp * √(π/(r x^2/2)) = 2/r x := by
    rw [kp, ← sqrt_mul (by positivity), ← sqrt_sq (div_nonneg zero_le_two (hr x))]; congr 1; /-> ⊢ 2 / π * (π / (r x ^ 2 / 2)) = (2 / r x) ^ 2 -/ field_simp
  linear_combination w x/2*this
lemma rat_der {p q : ℝ} (hp : 0 < p) (hq : 0 < q) (s : ℝ) : HasDerivAt (fun s => s/√(p+s^2*q)) (p/√(p+s^2*q)^3) s := by
  have h : 0 < p+s^2*q := by positivity
  refine ((hasDerivAt_id' s).fun_div ((((hasDerivAt_pow 2 s).mul_const q).const_add p).sqrt h.ne') (by positivity)).congr_deriv ?_
  have := sq_sqrt h.le; have := sqrt_pos.2 h
  generalize √(p+s^2*q) = y at *
  norm_num; field_simp; linarith
lemma rat_lim {p q : ℝ} (hp : 0 < p) (hq : 0 < q) : Tendsto (fun s => s/√(p+s^2*q)) atTop (𝓝 (√q)⁻¹) := by
  have := ((((tendsto_inv_atTop_zero (𝕜 := ℝ)).pow 2).const_mul p).add_const q).sqrt
  rw [show p*0^2+q = q by ring] at this
  refine (this.inv₀ (by positivity)).congr' ?_
  filter_upwards [eventually_gt_atTop 0] with s hs
  rw [show p*s⁻¹^2+q = (p+s^2*q)/s^2 by field_simp, sqrt_div (by positivity), sqrt_sq hs.le, inv_div]
def ci (t : ℝ) : ℂ := Complex.exp (t*Complex.I)
@[simp] lemma ci_norm (t) : ‖ci t‖ = 1 := by simp [ci]
@[simp] lemma ci_zero : ci 0 = 1 := by simp [ci]
@[fun_prop] lemma ci_cont : Continuous ci := by unfold ci; fun_prop
lemma ci_add (s t) : ci (s+t) = ci s * ci t := by simp [ci, add_mul, Complex.exp_add]
lemma gint {V} [NormedAddCommGroup V] [InnerProductSpace ℝ V] [FiniteDimensional ℝ V] [MeasurableSpace V] [BorelSpace V]
    {b : ℝ} (hb : 0 < b) (c : ℂ) (w : V) : ∫ v : V, Complex.exp (-(b/2)*‖v‖^2+c*⟪w,v⟫) =
      ((√(2*π)/√b)^Module.finrank ℝ V : ℝ) * Complex.exp (c^2*‖w‖^2/(2*b)) := by
  rw [GaussianFourier.integral_cexp_neg_mul_sq_norm_add (by simpa using hb)]
  --> ⊢ (↑π / (↑b / 2)) ^ (↑(Module.finrank ℝ V) / 2) * Complex.exp (c ^ 2 * ↑‖w‖ ^ 2 / (4 * (↑b / 2))) = …
  congr 1
  --> ⊢ (↑π / (↑b / 2)) ^ (↑(Module.finrank ℝ V) / 2) = ↑((√(2 * π) / √b) ^ Module.finrank ℝ V)
  · rw [← sqrt_div (by positivity), sqrt_eq_rpow, ← rpow_natCast, ← rpow_mul (by positivity), Complex.ofReal_cpow (by positivity)]
    --> ⊢ (↑π / (↑b / 2)) ^ (↑(Module.finrank ℝ V) / 2) = ↑(2 * π / b) ^ ↑(1 / 2 * ↑(Module.finrank ℝ V))
    push_cast; /-> ⊢ (↑π / (↑b / 2)) ^ (↑(Module.finrank ℝ V) / 2) = (2 * ↑π / ↑b) ^ (1 / 2 * ↑(Module.finrank ℝ V)) -/ congr 1 <;> field_simp
  --> ⊢ Complex.exp (c ^ 2 * ↑‖w‖ ^ 2 / (4 * (↑b / 2))) = Complex.exp (c ^ 2 * ↑‖w‖ ^ 2 / (2 * ↑b))
  · congr 1; /-> ⊢ c ^ 2 * ↑‖w‖ ^ 2 / (4 * (↑b / 2)) = c ^ 2 * ↑‖w‖ ^ 2 / (2 * ↑b) -/ ring
lemma chf_lap [SFinite μ] {w : Ω → ℂ} {U : Ω → R3} (hw : Integrable w μ) (hU : Measurable U) {Z : ℂ} {a s : ℝ} (m : R3)
    (h : ∀ k, ∫ x, w x * ci ⟪U x,k⟫ ∂μ = Z * exp (-a*‖k‖^2/2-⟪m,k⟫)) (hs : 0 ≤ s) (ha : 0 ≤ a) :
    ∫ x, w x * exp (-s*‖U x‖^2/2) ∂μ = Z * (exp (s*‖m‖^2/(2*(1+s*a)))/√(1+s*a)^3 : ℝ) := by
  obtain ⟨t, rfl⟩ : ∃ t, s = t^2 := ⟨√s, (sq_sqrt hs).symm⟩
  --> ⊢ ∫ (x : Ω), w x * ↑(rexp (-t ^ 2 * ‖U x‖ ^ 2 / 2)) ∂μ = Z * ↑(rexp (t ^ 2 * ‖m‖ ^ 2 / (2 * (1 + t ^ 2 * a))) / √(1 + t ^ 2 * a) ^ 3)
  have g : Integrable fun k : R3 => Complex.exp (-(1/2)*‖k‖^2) := by
    simpa using GaussianFourier.integrable_cexp_neg_mul_sq_norm_add (b := 1/2) (by norm_num) 0 (0:R3)
  have J := integral_integral_swap (f := fun (k : R3) x => Complex.exp (-(1/2)*‖k‖^2) * w x * ci ⟪U x,t • k⟫)
    ((g.mul_prod hw).mul_bdd (c := 1) (Measurable.aestronglyMeasurable (by fun_prop)) (.of_forall fun _ => (ci_norm _).le))
  --> J : ∫ (x : R3), ∫ (y : Ω), Complex.exp (-(1 / 2) * ↑‖x‖ ^ 2) * w y * ci ⟪U y, t • x⟫ ∂μ ∂volume = ∫ (y : Ω), ∫ (x : R3), Complex.exp (-(1 / 2) * ↑‖x‖ ^ 2) * w y * ci ⟪U y, t • x⟫ ∂volume ∂μ
  have e1 (k : R3) : ∫ x, Complex.exp (-(1/2)*‖k‖^2) * w x * ci ⟪U x,t • k⟫ ∂μ = Z * Complex.exp (-((1+t^2*a:ℝ)/2)*‖k‖^2+(-t)*⟪m,k⟫) := by
    simp only [mul_assoc]
    --> ⊢ ∫ (x : Ω), Complex.exp (-(1 / 2) * ↑‖k‖ ^ 2) * (w x * ci ⟪U x, t • k⟫) ∂μ = …
    rw [integral_const_mul, h, mul_left_comm, norm_smul, mul_pow, norm_eq_abs, sq_abs, inner_smul_right]
    --> ⊢ Z * (Complex.exp (-(1 / 2) * ↑‖k‖ ^ 2) * ↑(rexp (-a * (t ^ 2 * ‖k‖ ^ 2) / 2 - t * ⟪m, k⟫))) = …
    push_cast; rw [← Complex.exp_add]; congr 2; /-> ⊢ -(1 / 2) * ↑‖k‖ ^ 2 + (-↑a * (↑t ^ 2 * ↑‖k‖ ^ 2) / 2 - ↑t * ↑⟪m, k⟫) = -((1 + ↑t ^ 2 * ↑a) / 2) * ↑‖k‖ ^ 2 + -↑t * ↑⟪m, k⟫ -/ ring
  have e2 x : ∫ k : R3, Complex.exp (-(1/2)*‖k‖^2) * w x * ci ⟪U x,t • k⟫ = (√(2*π)^3 : ℝ) * (w x * exp (-t^2*‖U x‖^2/2)) := by
    have := congrArg (w x * ·) (gint one_pos (t*Complex.I) (U x))
    --> this : w x * ∫ (v : R3), Complex.exp (-(↑1 / 2) * ↑‖v‖ ^ 2 + ↑t * Complex.I * ↑⟪U x, v⟫) = w x * (↑((√(2 * π) / √1) ^ Module.finrank ℝ R3) * Complex.exp ((↑t * Complex.I) ^ 2 * ↑‖U x‖ ^ 2 / (2 * ↑1)))
    simp only [← integral_const_mul] at this
    --> this : ∫ (a : R3), w x * Complex.exp (-(↑1 / 2) * ↑‖a‖ ^ 2 + ↑t * Complex.I * ↑⟪U x, a⟫) = …
    convert this using 1
    --> ⊢ … = ∫ (a : R3), w x * Complex.exp (-(↑1 / 2) * ↑‖a‖ ^ 2 + ↑t * Complex.I * ↑⟪U x, a⟫)
    · congr 1; ext k; rw [Complex.exp_add, ci, inner_smul_right]; push_cast; /-> k : R3  ⊢ … * Complex.exp (↑t * ↑⟪U x, k⟫ * Complex.I) = w x * (Complex.exp (-(1 / 2) * ↑‖k‖ ^ 2) * Complex.exp (↑t * Complex.I * ↑⟪U x, k⟫)) -/ ring_nf
    --> ⊢ … = w x * (↑((√(2 * π) / √1) ^ Module.finrank ℝ R3) * Complex.exp ((↑t * Complex.I) ^ 2 * ↑‖U x‖ ^ 2 / (2 * ↑1)))
    · simp [mul_pow]; /-> ⊢ ↑√2 ^ 3 * ↑√π ^ 3 * (w x * Complex.exp (-(↑t ^ 2 * ↑‖U x‖ ^ 2) / 2)) = w x * (↑√2 ^ 3 * ↑√π ^ 3 * Complex.exp (-(↑t ^ 2 * ↑‖U x‖ ^ 2) / 2)) -/ ring
  simp only [e1, e2] at J
  --> J : ∫ (x : R3), Z * Complex.exp (-(↑(1 + t ^ 2 * a) / 2) * ↑‖x‖ ^ 2 + -↑t * ↑⟪m, x⟫) ∂volume = ∫ (y : Ω), ↑(√(2 * π) ^ 3) * (w y * ↑(rexp (-t ^ 2 * ‖U y‖ ^ 2 / 2))) ∂μ
  rw [integral_const_mul, integral_const_mul, gint (by positivity)] at J
  --> J : Z * (↑((√(2 * π) / √(1 + t ^ 2 * a)) ^ Module.finrank ℝ R3) * Complex.exp ((-↑t) ^ 2 * ↑‖m‖ ^ 2 / (2 * ↑(1 + t ^ 2 * a)))) = ↑(√(2 * π) ^ 3) * ∫ (a : Ω), w a * ↑(rexp (-t ^ 2 * ‖U a‖ ^ 2 / 2)) ∂μ
  apply mul_left_cancel₀ (Complex.ofReal_ne_zero.2 (show √(2*π)^3 ≠ 0 by positivity))
  --> ⊢ ↑(√(2 * π) ^ 3) * … = ↑(√(2 * π) ^ 3) * (Z * …)
  rw [← J, finrank_euclideanSpace_fin, neg_sq]; push_cast; /-> ⊢ Z * ((↑√(2 * π) / ↑√(1 + t ^ 2 * a)) ^ 3 * Complex.exp (↑t ^ 2 * ↑‖m‖ ^ 2 / (2 * (1 + ↑t ^ 2 * ↑a)))) = ↑√(2 * π) ^ 3 * (Z * (Complex.exp (↑t ^ 2 * ↑‖m‖ ^ 2 / (2 * (1 + ↑t ^ 2 * ↑a))) / ↑√(1 + t ^ 2 * a) ^ 3)) -/ ring
structure GP (μ : Measure Ω) (w : Ω → ℝ) (U V : Ω → R3) (Z a b c : ℝ) : Prop where
  w0 : ∀ x, 0 ≤ w x
  mw : Measurable w
  mU : Measurable U
  mV : Measurable V
  Z0 : 0 < Z
  a0 : 0 < a
  b0 : 0 < b
  ch : ∀ k l, ∫ x, w x * ci (⟪U x,k⟫+⟪V x,l⟫) ∂μ = (Z * exp (-(a*‖k‖^2+2*c*⟪k,l⟫+b*‖l‖^2)/2) : ℝ)
def asn (c p : ℝ) : ℝ := if c = 0 then p else arcsin (c*p)/c
namespace GP
variable [SFinite μ] {w : Ω → ℝ} {U V : Ω → R3} {Z a b c : ℝ} (h : GP μ w U V Z a b c)
include h
lemma symm : GP μ w V U Z b a c := ⟨h.w0,h.mw,h.mV,h.mU,h.Z0,h.b0,h.a0, fun k l => by
  --> ⊢ ∫ (x : Ω), ↑(w x) * ci (⟪V x, k⟫ + ⟪U x, l⟫) ∂μ = ↑(Z * rexp (-(b * ‖k‖ ^ 2 + 2 * c * ⟪k, l⟫ + a * ‖l‖ ^ 2) / 2))
  simp only [add_comm ⟪V _,k⟫]; rw [h.ch, real_inner_comm]; congr 3; /-> ⊢ -(a * ‖l‖ ^ 2 + 2 * c * ⟪k, l⟫ + b * ‖k‖ ^ 2) / 2 = -(b * ‖k‖ ^ 2 + 2 * c * ⟪k, l⟫ + a * ‖l‖ ^ 2) / 2 -/ ring⟩
lemma m00 : HI μ w Z := by
  have : ∫ x, w x ∂μ = Z := by simpa [integral_complex_ofReal] using h.ch 0 0
  exact ⟨.of_integral_ne_zero (this ▸ h.Z0.ne'), this⟩
lemma det : 0 ≤ a*b-c^2 := by
  obtain ⟨e, he⟩ := exists_norm_eq R3 zero_le_one
  --> e : R3;  he : ‖e‖ = 1
  have := norm_integral_le_integral_norm (μ := μ) fun x => w x * ci (⟪U x,(-c) • e⟫+⟪V x,a • e⟫)
  --> this : ‖∫ (a_1 : Ω), ↑(w a_1) * ci (⟪U a_1, -c • e⟫ + ⟪V a_1, a • e⟫) ∂μ‖ ≤ ∫ (a_1 : Ω), ‖↑(w a_1) * ci (⟪U a_1, -c • e⟫ + ⟪V a_1, a • e⟫)‖ ∂μ
  rw [h.ch] at this
  --> this : ‖↑(Z * rexp (-(a * ‖-c • e‖ ^ 2 + 2 * c * ⟪-c • e, a • e⟫ + b * ‖a • e‖ ^ 2) / 2))‖ ≤ …
  simp only [norm_mul, ci_norm, Complex.norm_real, norm_eq_abs, abs_of_nonneg (h.w0 _), mul_one, h.m00.2, abs_of_pos h.Z0, abs_exp,
    mul_le_iff_le_one_right h.Z0, exp_le_one_iff, norm_smul, he, sq_abs, inner_smul_right, real_inner_smul_left, real_inner_self_eq_norm_sq] at this
  --> this : -(a * (-c) ^ 2 + 2 * c * (a * (-c * 1 ^ 2)) + b * a ^ 2) / 2 ≤ 0
  exact nonneg_of_mul_nonneg_right (by nlinarith) h.a0
lemma lap (t : ℝ) (ht : 0 ≤ t) (s : ℝ) (hs : 0 ≤ s) : HI μ (fun x => w x * exp (-t*‖V x‖^2/2) * exp (-s*‖U x‖^2/2))
    (Z/√(1+t*b+s*(a+t*(a*b-c^2)))^3) := by
  have d := h.det; have I := h.m00.1
  --> d : 0 ≤ a * b - c ^ 2;  I : Integrable w μ
  obtain ⟨w0,mw,mU,mV,Z0,a0,b0,ch⟩ := h
  --> w0 : ∀ (x : Ω), 0 ≤ w x;  mw : Measurable w;  mU : Measurable U;  mV : Measurable V;  Z0 : 0 < Z
  --> a0 : 0 < a;  b0 : 0 < b
  --> ch : ∀ (k l : R3), ∫ (x : Ω), ↑(w x) * ci (⟪U x, k⟫ + ⟪V x, l⟫) ∂μ = ↑(Z * rexp (-(a * ‖k‖ ^ 2 + 2 * c * ⟪k, l⟫ + b * ‖l‖ ^ 2) / 2))
  have e1 (l : R3) := chf_lap (μ := μ) (w := fun x => w x * ci ⟪V x,l⟫) (Z := Z*exp (-b*‖l‖^2/2))
    (I.ofReal.mul_bdd (c := 1) (Measurable.aestronglyMeasurable (by fun_prop)) (.of_forall fun _ => (ci_norm _).le)) mU (c • l) (fun k => by
      --> l k : R3
      --> ⊢ ∫ (x : Ω), ↑(w x) * ci ⟪V x, l⟫ * ci ⟪U x, k⟫ ∂μ = ↑Z * ↑(rexp (-b * ‖l‖ ^ 2 / 2)) * ↑(rexp (-a * ‖k‖ ^ 2 / 2 - ⟪c • l, k⟫))
      convert ch k l using 1
      --> ⊢ ∫ (x : Ω), ↑(w x) * ci ⟪V x, l⟫ * ci ⟪U x, k⟫ ∂μ = ∫ (x : Ω), ↑(w x) * ci (⟪U x, k⟫ + ⟪V x, l⟫) ∂μ
      · congr 1; ext x; rw [ci_add]; /-> x : Ω  ⊢ ↑(w x) * ci ⟪V x, l⟫ * ci ⟪U x, k⟫ = ↑(w x) * (ci ⟪U x, k⟫ * ci ⟪V x, l⟫) -/ ring
      --> ⊢ … = ↑(Z * rexp (-(a * ‖k‖ ^ 2 + 2 * c * ⟪k, l⟫ + b * ‖l‖ ^ 2) / 2))
      · norm_cast; rw [mul_assoc, ← exp_add, real_inner_smul_left, real_inner_comm]; congr 2; ring) hs a0.le
  --> e1 : ∀ (l : R3), ∫ (x : Ω), ↑(w x) * ci ⟪V x, l⟫ * ↑(rexp (-s * ‖U x‖ ^ 2 / 2)) ∂μ = ↑Z * ↑(rexp (-b * ‖l‖ ^ 2 / 2)) * ↑(rexp (s * ‖c • l‖ ^ 2 / (2 * (1 + s * a))) / √(1 + s * a) ^ 3)
  have I2 : Integrable (fun x => w x * exp (-s*‖U x‖^2/2)) μ := I.mul_bdd (c := 1) (Measurable.aestronglyMeasurable (by fun_prop))
    (.of_forall fun x => by rw [norm_eq_abs, abs_exp, exp_le_one_iff]; /-> x : Ω  ⊢ -s * ‖U x‖ ^ 2 / 2 ≤ 0 -/ nlinarith [sq_nonneg ‖U x‖])
  have e2 := chf_lap (μ := μ) (w := fun x => (w x * exp (-s*‖U x‖^2/2) : ℝ)) (Z := (Z/√(1+s*a)^3 : ℝ)) (a := (b+s*(a*b-c^2))/(1+s*a)) I2.ofReal mV 0 (fun l => by
      --> l : R3
      --> ⊢ ∫ (x : Ω), ↑(w x * rexp (-s * ‖U x‖ ^ 2 / 2)) * ci ⟪V x, l⟫ ∂μ = ↑(Z / √(1 + s * a) ^ 3) * ↑(rexp (-((b + s * (a * b - c ^ 2)) / (1 + s * a)) * ‖l‖ ^ 2 / 2 - ⟪0, l⟫))
      convert e1 l using 1
      --> ⊢ … = ∫ (x : Ω), ↑(w x) * ci ⟪V x, l⟫ * ↑(rexp (-s * ‖U x‖ ^ 2 / 2)) ∂μ
      · congr 1; ext x; push_cast; /-> x : Ω  ⊢ ↑(w x) * Complex.exp (-↑s * ↑‖U x‖ ^ 2 / 2) * ci ⟪V x, l⟫ = ↑(w x) * ci ⟪V x, l⟫ * Complex.exp (-↑s * ↑‖U x‖ ^ 2 / 2) -/ ring
      --> ⊢ … = ↑Z * ↑(rexp (-b * ‖l‖ ^ 2 / 2)) * ↑(rexp (s * ‖c • l‖ ^ 2 / (2 * (1 + s * a))) / √(1 + s * a) ^ 3)
      · simp only [← Complex.ofReal_mul]; congr 1
        --> ⊢ Z / √(1 + s * a) ^ 3 * rexp … = Z * rexp (-b * ‖l‖ ^ 2 / 2) * …
        rw [div_mul_eq_mul_div, ← mul_div_assoc, mul_assoc, ← exp_add, norm_smul, mul_pow, norm_eq_abs, sq_abs, inner_zero_left]
        --> ⊢ Z * rexp (… - 0) / √(1 + s * a) ^ 3 = Z * rexp (-b * ‖l‖ ^ 2 / 2 + s * (c ^ 2 * ‖l‖ ^ 2) / (2 * (1 + s * a))) / √(1 + s * a) ^ 3
        congr 3; field_simp; ring) ht (by positivity)
  --> e2 : ∫ (x : Ω), ↑(w x * rexp (-s * ‖U x‖ ^ 2 / 2)) * ↑(rexp (-t * ‖V x‖ ^ 2 / 2)) ∂μ = ↑(Z / √(1 + s * a) ^ 3) * ↑(rexp (t * ‖0‖ ^ 2 / (2 * (1 + t * ((b + s * (a * b - c ^ 2)) / (1 + s * a))))) / √(1 + t * ((b + s * (a * b - c ^ 2)) / (1 + s * a))) ^ 3)
  simp only [← Complex.ofReal_mul, integral_complex_ofReal, Complex.ofReal_inj] at e2
  --> e2 : ∫ (x : Ω), w x * rexp (-s * ‖U x‖ ^ 2 / 2) * rexp (-t * ‖V x‖ ^ 2 / 2) ∂μ = Z / √(1 + s * a) ^ 3 * …
  have : ∫ x, w x * exp (-t*‖V x‖^2/2) * exp (-s*‖U x‖^2/2) ∂μ = Z/√(1+t*b+s*(a+t*(a*b-c^2)))^3 := by
    simp only [mul_right_comm _ (exp (-t*_/2))]
    --> ⊢ ∫ (x : Ω), w x * rexp (-s * ‖U x‖ ^ 2 / 2) * rexp (-t * ‖V x‖ ^ 2 / 2) ∂μ = …
    rw [e2, show 1+t*b+s*(a+t*(a*b-c^2)) = (1+s*a)*(1+t*((b+s*(a*b-c^2))/(1+s*a))) by field_simp; ring, sqrt_mul (by positivity)]
    --> ⊢ Z / √(1 + s * a) ^ 3 * (rexp (t * ‖0‖ ^ 2 / (2 * (1 + t * ((b + s * (a * b - c ^ 2)) / (1 + s * a))))) / √(1 + t * ((b + s * (a * b - c ^ 2)) / (1 + s * a))) ^ 3) = Z / (√(1 + s * a) * √(1 + t * ((b + s * (a * b - c ^ 2)) / (1 + s * a)))) ^ 3
    simp; /-> ⊢ Z / √(1 + s * a) ^ 3 * (… ^ 3)⁻¹ = … -/ ring
  exact ⟨.of_integral_ne_zero (by rw [this]; positivity), this⟩
lemma l2 (t : ℝ) (ht : 0 ≤ t) : HI μ (fun x => w x * ‖U x‖^2 * exp (-t*‖V x‖^2/2)) (3*Z*(a+t*(a*b-c^2))/√(1+t*b)^5) := by
  have := h.b0
  --> this : 0 < b
  refine (lap_sq (fun x => mul_nonneg (h.w0 x) (exp_pos _).le) (h.lap t ht) ((hasDerivAt_const _ Z).fun_div
    (((((hasDerivAt_id' (0:ℝ)).mul_const _).const_add _).sqrt ?_).fun_pow 3) ?_)).cg (fun x => by ring) ?_
  --> ⊢ 1 + t * b + 0 * (a + t * (a * b - c ^ 2)) ≠ 0
  · rw [zero_mul]; /-> ⊢ 1 + t * b + 0 ≠ 0 -/ positivity
  --> ⊢ √(1 + t * b + 0 * (a + t * (a * b - c ^ 2))) ^ 3 ≠ 0
  · rw [zero_mul]; /-> ⊢ √(1 + t * b + 0) ^ 3 ≠ 0 -/ positivity
  --> ⊢ -2 * ((0 * √(1 + t * b + 0 * (a + t * (a * b - c ^ 2))) ^ 3 - Z * (↑3 * √(1 + t * b + 0 * (a + t * (a * b - c ^ 2))) ^ (3 - 1) * (1 * (a + t * (a * b - c ^ 2)) / (2 * √(1 + t * b + 0 * (a + t * (a * b - c ^ 2))))))) / (√(1 + t * b + 0 * (a + t * (a * b - c ^ 2))) ^ 3) ^ 2) = 3 * Z * (a + t * (a * b - c ^ 2)) / √(1 + t * b) ^ 5
  · have : 0 < √(1+t*b) := by positivity
    norm_num; /-> ⊢ -(2 * (-(Z * (3 * √(1 + t * b) ^ 2 * ((a + t * (a * b - c ^ 2)) / (2 * √(1 + t * b))))) / (√(1 + t * b) ^ 3) ^ 2)) = … -/ field_simp
lemma l1 (t : ℝ) (ht : 0 ≤ t) : HI μ (fun x => w x / ‖U x‖ * exp (-t*‖V x‖^2/2)) (kp*Z/((1+t*b)*√(a+t*(a*b-c^2)))) := by
  have := h.b0; have := h.a0; have := h.det; have := h.mw; have := h.mV
  --> this✝³ : 0 < b;  this✝² : 0 < a;  this✝¹ : 0 ≤ a * b - c ^ 2;  this✝ : Measurable w
  --> this : Measurable V
  have p : 0 < 1+t*b := by positivity
  have q : 0 < a+t*(a*b-c^2) := by positivity
  exact (lap_inv (fun x => mul_nonneg (h.w0 x) (exp_pos _).le) (by fun_prop) h.mU.norm (fun _ => norm_nonneg _) (h.lap t ht)
    (fun s => ((rat_der p q s).const_mul (Z/(1+t*b))).congr_deriv (by field_simp)) (by simp) ((rat_lim p q).const_mul _)).cg (fun x => by ring) (by field_simp)
lemma m20 : HI μ (fun x => w x * ‖U x‖^2) (3*Z*a) := by simpa using h.l2 0 le_rfl
lemma m10 : HI μ (fun x => w x / ‖U x‖) (kp*Z/√a) := by simpa using h.l1 0 le_rfl
lemma m22 : HI μ (fun x => w x * ‖U x‖^2 * ‖V x‖^2) (Z*(9*a*b+6*c^2)) := by
  have L (p q : ℝ) := ((hasDerivAt_id' (0:ℝ)).mul_const q).const_add p
  --> L : ∀ (p q : ℝ), HasDerivAt (fun x => p + x * q) (1 * q) 0
  exact (lap_sq (fun x => mul_nonneg (h.w0 x) (sq_nonneg _)) h.l2 (((L _ _).const_mul _).fun_div (((L 1 b).sqrt (by simp)).fun_pow 5) (by simp))).cg (fun _ => rfl) (by simp; /-> ⊢ -(2 * (3 * Z * (a * b - c ^ 2) - 3 * Z * a * (5 * (b / 2)))) = Z * (9 * a * b + 6 * c ^ 2) -/ ring)
lemma m12 : HI μ (fun x => w x / ‖U x‖ * ‖V x‖^2) (Z*kp/√a*(3*b-c^2/a)) := by
  have L (p q : ℝ) := ((hasDerivAt_id' (0:ℝ)).mul_const q).const_add p
  --> L : ∀ (p q : ℝ), HasDerivAt (fun x => p + x * q) (1 * q) 0
  have p := sqrt_pos.2 h.a0
  --> p : 0 < √a
  refine (lap_sq (fun x => div_nonneg (h.w0 x) (norm_nonneg _)) h.l1 ((hasDerivAt_const _ _).fun_div ((L 1 b).fun_mul ((L a _).sqrt (by simp [h.a0.ne']))) (by simp [p.ne']))).cg (fun _ => rfl) ?_
  --> ⊢ -2 * ((0 * ((1 + 0 * b) * √(a + 0 * (a * b - c ^ 2))) - kp * Z * (1 * b * √(a + 0 * (a * b - c ^ 2)) + (1 + 0 * b) * (1 * (a * b - c ^ 2) / (2 * √(a + 0 * (a * b - c ^ 2)))))) / ((1 + 0 * b) * √(a + 0 * (a * b - c ^ 2))) ^ 2) = Z * kp / √a * (3 * b - c ^ 2 / a)
  simp; have := sq_sqrt h.a0.le
  --> this : √a ^ 2 = a
  --> ⊢ -(2 * (-(kp * Z * (b * √a + (a * b - c ^ 2) / (2 * √a))) / √a ^ 2)) = Z * kp / √a * (3 * b - c ^ 2 / a)
  generalize √a = y at *; subst this; field_simp; /-> y : ℝ;  p : 0 < y;  h : GP μ w U V Z (y ^ 2) b c  ⊢ kp * Z * (2 * b * y ^ 2 + (b * y ^ 2 - c ^ 2)) = kp * Z * (b * y ^ 2 * 3 - c ^ 2) -/ ring
lemma m11 : HI μ (fun x => w x / ‖U x‖ / ‖V x‖) (Z*kp^2*asn c (1/√a*(1/√b))) := by
  have a0 := h.a0; have b0 := h.b0; have d := h.det
  --> a0 : 0 < a;  b0 : 0 < b;  d : 0 ≤ a * b - c ^ 2
  have K := fun G l => lap_inv (G := G) (l := l) (fun x => div_nonneg (h.w0 x) (norm_nonneg _)) (h.mw.div h.mU.norm) h.mV.norm (fun _ => norm_nonneg _) h.l1
  --> K : ∀ (G : ℝ → ℝ) (l : ℝ), (∀ (s : ℝ), HasDerivAt G (kp * Z / ((1 + s ^ 2 * b) * √(a + s ^ 2 * (a * b - c ^ 2)))) s) → G 0 = 0 → Tendsto G atTop (𝓝 l) → HI μ (fun x => w x / ‖U x‖ / ‖V x‖) (kp * l)
  have p (s : ℝ) : 0 < 1+s^2*b := by positivity
  unfold asn; split_ifs with hc
  --> hc : c = 0  ⊢ HI μ (fun x => w x / ‖U x‖ / ‖V x‖) (Z * kp ^ 2 * (1 / √a * (1 / √b)))
  · refine (K _ _ (fun s => ((rat_der one_pos b0 s).const_mul (kp*Z/√a)).congr_deriv ?_) (by simp) ((rat_lim one_pos b0).const_mul _)).cg (fun _ => rfl) (by ring)
    --> s : ℝ
    --> ⊢ kp * Z / √a * (1 / √(1 + s ^ 2 * b) ^ 3) = kp * Z / ((1 + s ^ 2 * b) * √(a + s ^ 2 * (a * b - c ^ 2)))
    rw [show a+s^2*(a*b-c^2) = a*(1+s^2*b) by rw [hc]; ring, sqrt_mul a0.le, pow_succ _ 2, sq_sqrt (p s).le]; /-> ⊢ kp * Z / √a * (1 / ((1 + s ^ 2 * b) * √(1 + s ^ 2 * b))) = kp * Z / ((1 + s ^ 2 * b) * (√a * √(1 + s ^ 2 * b))) -/ field_simp
  --> hc : ¬c = 0
  --> ⊢ HI μ (fun x => w x / ‖U x‖ / ‖V x‖) (Z * kp ^ 2 * (arcsin (c * (1 / √a * (1 / √b))) / c))
  · have e (s : ℝ) : 1-(c/√a*(s/√(1+s^2*b)))^2 = (a+s^2*(a*b-c^2))/(a*(1+s^2*b)) := by
      rw [mul_pow, div_pow, div_pow, sq_sqrt a0.le, sq_sqrt (p s).le]; field_simp; /-> ⊢ a * (1 + s ^ 2 * b) - c ^ 2 * s ^ 2 = a + s ^ 2 * (a * b - c ^ 2) -/ ring
    have e' (s : ℝ) : 0 < 1-(c/√a*(s/√(1+s^2*b)))^2 := by rw [e]; /-> ⊢ 0 < (a + s ^ 2 * (a * b - c ^ 2)) / (a * (1 + s ^ 2 * b)) -/ positivity
    refine (K (fun s => kp*Z/c*arcsin (c/√a*(s/√(1+s^2*b)))) _ (fun s => (((hasDerivAt_arcsin (fun k => by have := e' s; rw [k] at this; norm_num at this) (fun k => by have := e' s; rw [k] at this; norm_num at this)).comp s
      ((rat_der one_pos b0 s).const_mul (c/√a))).const_mul (kp*Z/c)).congr_deriv ?_) (by simp) (((continuous_arcsin.tendsto _).comp ((rat_lim one_pos b0).const_mul _)).const_mul _)).cg (fun _ => rfl) (by ring_nf)
    --> s : ℝ
    --> ⊢ kp * Z / c * (1 / √(1 - (c / √a * (s / √(1 + s ^ 2 * b))) ^ 2) * (c / √a * (1 / √(1 + s ^ 2 * b) ^ 3))) = kp * Z / ((1 + s ^ 2 * b) * √(a + s ^ 2 * (a * b - c ^ 2)))
    rw [e, sqrt_div (by positivity), sqrt_mul a0.le, pow_succ _ 2, sq_sqrt (p s).le]; /-> ⊢ kp * Z / c * (1 / (√(a + s ^ 2 * (a * b - c ^ 2)) / (√a * √(1 + s ^ 2 * b))) * (c / √a * (1 / ((1 + s ^ 2 * b) * √(1 + s ^ 2 * b))))) = … -/ field_simp
end GP
def meanU (α β q a : ℝ) : ℝ := α+3*β*a+q*kp*(1/√a)
def cU (β q a β' q' b c : ℝ) : ℝ := c*c*(β*(6*β'-q'*kp*(1/√b)/b)-q*kp*(1/√a)/a*β')+q*kp*(q'*kp)*(asn c (1/√a*(1/√b))-1/√a*(1/√b))
lemma GP.mom [SFinite μ] {w : Ω → ℝ} {U V : Ω → R3} {Z a b c : ℝ} (h : GP μ w U V Z a b c) (α β q α' β' q' : ℝ) :
    HI μ (fun x => w x * ((α+β*‖U x‖^2+q/‖U x‖)*(α'+β'*‖V x‖^2+q'/‖V x‖))) (Z*(meanU α β q a*meanU α' β' q' b+cU β q a β' q' b c)) :=
  (((((((((h.m00.mul (α*α')).add (h.m20.mul (β*α'))).add (h.m10.mul (q*α'))).add (h.symm.m20.mul (α*β'))).add (h.symm.m10.mul (α*q'))).add
    (h.m22.mul (β*β'))).add (h.m12.mul (q*β'))).add (h.symm.m12.mul (β*q'))).add (h.m11.mul (q*q'))).cg (fun x => by ring) (by unfold meanU cU; ring)
end

noncomputable section
open MeasureTheory Filter Topology Real Set
open scoped RealInnerProductSpace FourierTransform SchwartzMap ComplexConjugate LineDeriv ContDiff
variable {V : Type*} [NormedAddCommGroup V] [InnerProductSpace ℝ V] [FiniteDimensional ℝ V] [MeasurableSpace V] [BorelSpace V]
  {ι : Type*} [Fintype ι]
def dd (v : V) (f : V → ℝ) (x : V) : ℝ := fderiv ℝ f x v
lemma ci_conj (t) : conj (ci t) = ci (-t) := by simp [ci, ← Complex.exp_conj]
def bk (v : ι → V) (k l : V) : ℝ := ∑ i, (2*π*⟪k,v i⟫)*(2*π*⟪l,v i⟫)
def AK (v : ι → V) (n : ℕ) (p : V × V) : ℝ := exp (-bk v p.1 p.1/2)*exp (-bk v p.2 p.2/2)*(bk v p.1 p.2^n/n.factorial)
def AA (v : ι → V) (n : ℕ) (h : 𝓢(V,ℂ)) : ℂ := ∫ p : V × V, 𝓕 h p.1 * conj (𝓕 h p.2) * AK v n p
lemma hs_exp (x : ℝ) : HasSum (fun n : ℕ => x^n/n.factorial) (exp x) := by
  rw [exp_eq_exp_ℝ]; exact NormedSpace.expSeries_div_hasSum_exp x
lemma AK_abs (v : ι → V) (p) : ∃ s ≤ 1, HasSum (fun n => |AK v n p|) s := by
  refine ⟨exp (-bk v p.1 p.1/2)*exp (-bk v p.2 p.2/2)*exp |bk v p.1 p.2|, ?_, ?_⟩
  --> ⊢ rexp (-bk v p.1 p.1 / 2) * rexp (-bk v p.2 p.2 / 2) * rexp |bk v p.1 p.2| ≤ 1
  · rw [← exp_add, ← exp_add, exp_le_one_iff]
    --> ⊢ -bk v p.1 p.1 / 2 + -bk v p.2 p.2 / 2 + |bk v p.1 p.2| ≤ 0
    have : |bk v p.1 p.2| ≤ (bk v p.1 p.1+bk v p.2 p.2)/2 := by
      unfold bk; rw [← Finset.sum_add_distrib, Finset.sum_div]
      --> ⊢ |∑ i, 2 * π * ⟪p.1, v i⟫ * (2 * π * ⟪p.2, v i⟫)| ≤ ∑ i, (2 * π * ⟪p.1, v i⟫ * (2 * π * ⟪p.1, v i⟫) + 2 * π * ⟪p.2, v i⟫ * (2 * π * ⟪p.2, v i⟫)) / 2
      refine (Finset.abs_sum_le_sum_abs _ _).trans (Finset.sum_le_sum fun i _ => ?_)
      --> i : ι;  x✝ : i ∈ Finset.univ
      --> ⊢ |2 * π * ⟪p.1, v i⟫ * (2 * π * ⟪p.2, v i⟫)| ≤ (2 * π * ⟪p.1, v i⟫ * (2 * π * ⟪p.1, v i⟫) + 2 * π * ⟪p.2, v i⟫ * (2 * π * ⟪p.2, v i⟫)) / 2
      generalize 2*π*⟪p.1,v i⟫ = a; generalize 2*π*⟪p.2,v i⟫ = b
      --> a b : ℝ  ⊢ |a * b| ≤ (a * a + b * b) / 2
      rw [abs_le]; /-> ⊢ -((a * a + b * b) / 2) ≤ a * b ∧ a * b ≤ (a * a + b * b) / 2 -/ constructor <;> nlinarith [sq_nonneg (a+b), sq_nonneg (a-b)]
    linarith
  --> ⊢ HasSum (fun n => |AK v n p|) (rexp (-bk v p.1 p.1 / 2) * rexp (-bk v p.2 p.2 / 2) * rexp |bk v p.1 p.2|)
  · simpa [AK, abs_div] using (hs_exp |bk v p.1 p.2|).mul_left (exp (-bk v p.1 p.1/2)*exp (-bk v p.2 p.2/2))
lemma sw_int (a : 𝓢(V,ℂ)) : Integrable fun p : V × V => a p.1 * conj (a p.2) :=
  a.integrable.mul_prod (Complex.conjCLE.toContinuousLinearMap.integrable_comp a.integrable)
lemma AK_int (v : ι → V) (n) (a : 𝓢(V,ℂ)) : Integrable fun p : V × V => a p.1 * conj (a p.2) * AK v n p :=
  (sw_int a).mul_bdd (c := 1) (Continuous.aestronglyMeasurable (by unfold AK bk; fun_prop)) (.of_forall fun p => by
    --> ⊢ ‖↑(AK v n p)‖ ≤ 1
    obtain ⟨s,h,k⟩ := AK_abs v p
    --> s : ℝ;  h : s ≤ 1;  k : HasSum (fun n => |AK v n p|) s
    simpa using (le_hasSum k n fun _ _ => abs_nonneg _).trans h)
lemma AA_succ (v : ι → V) (n : ℕ) (h : 𝓢(V,ℂ)) : (n+1) * AA v (n+1) h = ∑ i, AA v n (∂_{v i} h) := by
  unfold AA
  --> ⊢ (↑n + 1) * ∫ (p : V × V), (𝓕 h) p.1 * (starRingEnd ℂ) ((𝓕 h) p.2) * ↑(AK v (n + 1) p) = ∑ i, ∫ (p : V × V), (𝓕 (∂_{v i} h)) p.1 * (starRingEnd ℂ) ((𝓕 (∂_{v i} h)) p.2) * ↑(AK v n p)
  rw [← integral_finset_sum _ fun i _ => AK_int v n _, ← integral_const_mul]
  --> ⊢ ∫ (a : V × V), (↑n + 1) * ((𝓕 h) a.1 * (starRingEnd ℂ) ((𝓕 h) a.2) * ↑(AK v (n + 1) a)) = ∫ (a : V × V), ∑ i, (𝓕 (∂_{v i} h)) a.1 * (starRingEnd ℂ) ((𝓕 (∂_{v i} h)) a.2) * ↑(AK v n a)
  congr 1; ext p
  --> p : V × V
  --> ⊢ (↑n + 1) * ((𝓕 h) p.1 * (starRingEnd ℂ) ((𝓕 h) p.2) * ↑(AK v (n + 1) p)) = ∑ i, (𝓕 (∂_{v i} h)) p.1 * (starRingEnd ℂ) ((𝓕 (∂_{v i} h)) p.2) * ↑(AK v n p)
  have e i k : 𝓕 (∂_{v i} h) k = Complex.I * ((2*π*⟪k,v i⟫ : ℝ) * 𝓕 h k) := by
    have : (inner ℝ · (v i)).HasTemperateGrowth := by fun_prop
    rw [SchwartzMap.fourier_lineDerivOp_eq]; simp [this]; /-> ⊢ 2 * ↑π * Complex.I * (↑⟪k, v i⟫ * (𝓕 h) k) = Complex.I * (2 * ↑π * ↑⟪k, v i⟫ * (𝓕 h) k) -/ ring
  --> e : ∀ (i : ι) (k : V), (𝓕 (∂_{v i} h)) k = Complex.I * (↑(2 * π * ⟪k, v i⟫) * (𝓕 h) k)
  have : (n+1) * AK v (n+1) p = bk v p.1 p.2 * AK v n p := by
    unfold AK; rw [Nat.factorial_succ]; push_cast; field_simp; /-> ⊢ bk v p.1 p.2 ^ (n + 1) = bk v p.1 p.2 * bk v p.1 p.2 ^ n -/ ring
  rw [mul_left_comm, show ((n:ℂ)+1) * AK v (n+1) p = bk v p.1 p.2 * AK v n p by exact_mod_cast this, bk, Complex.ofReal_sum, Finset.sum_mul, Finset.mul_sum]
  --> ⊢ ∑ i, … * (↑(2 * π * ⟪p.1, v i⟫ * (2 * π * ⟪p.2, v i⟫)) * ↑(AK v n p)) = …
  refine Finset.sum_congr rfl fun i _ => ?_
  --> i : ι;  x✝ : i ∈ Finset.univ
  --> ⊢ (𝓕 h) p.1 * (starRingEnd ℂ) ((𝓕 h) p.2) * (↑(2 * π * ⟪p.1, v i⟫ * (2 * π * ⟪p.2, v i⟫)) * ↑(AK v n p)) = (𝓕 (∂_{v i} h)) p.1 * (starRingEnd ℂ) ((𝓕 (∂_{v i} h)) p.2) * ↑(AK v n p)
  simp only [e, map_mul, Complex.conj_ofReal, Complex.conj_I]; push_cast; ring_nf; /-> ⊢ … * ↑π ^ 2 * ↑⟪p.1, v i⟫ * ↑⟪p.2, v i⟫ * ↑(AK v n p) * 4 = -((𝓕 h) p.1 * (starRingEnd ℂ) ((𝓕 h) p.2) * ↑π ^ 2 * ↑⟪p.1, v i⟫ * ↑⟪p.2, v i⟫ * ↑(AK v n p) * Complex.I ^ 2 * 4) -/ simp
lemma sw_inv (h : 𝓢(V,ℂ)) (x) : h x = ∫ k, 𝓕 h k * ci ⟪x,(2*π) • k⟫ := by
  conv_lhs => rw [← h.continuous.fourierInv_fourier_eq h.integrable (𝓕 h).integrable, fourierInv_eq']
  --> ⊢ ∫ (v : V), Complex.exp (↑(2 * π * ⟪v, x⟫) * Complex.I) • 𝓕 (⇑h) v = ∫ (k : V), (𝓕 h) k * ci ⟪x, (2 * π) • k⟫
  congr 1; ext k; rw [inner_smul_right, real_inner_comm, smul_eq_mul, mul_comm]; /-> k : V  ⊢ 𝓕 (⇑h) k * Complex.exp (↑(2 * π * ⟪x, k⟫) * Complex.I) = (𝓕 h) k * ci (2 * π * ⟪x, k⟫) -/ rfl
lemma ci_swap {Ω} [MeasurableSpace Ω] {μ : Measure Ω} [SFinite μ] {w : V → ℝ} (hw : Integrable w) {a : Ω → ℂ} (ha : Integrable a μ) {K : Ω → V} (hK : Measurable K) :
    ∫ x, w x * ∫ k, a k * ci ⟪x,K k⟫ ∂μ = ∫ k, a k * (∫ x, w x * ci ⟪x,K k⟫) ∂μ := by
  simp only [← integral_const_mul, ← mul_assoc, mul_comm (a _) (w _ : ℂ)]
  --> ⊢ ∫ (x : V), ∫ (a_1 : Ω), ↑(w x) * a a_1 * ci ⟪x, K a_1⟫ ∂μ = ∫ (k : Ω), ∫ (a_1 : V), ↑(w a_1) * a k * ci ⟪a_1, K k⟫ ∂μ
  exact integral_integral_swap ((hw.ofReal.mul_prod ha).mul_bdd (c := 1) (Measurable.aestronglyMeasurable (by fun_prop)) (.of_forall fun _ => (ci_norm _).le))
theorem poincare (v : ι → V) {w : V → ℝ} (hw : Integrable w) (we : ∀ x, w (-x) = w x)
    (ch : ∀ k, ∫ x, w x * ci ⟪x,k⟫ = exp (-(∑ i, ⟪k,v i⟫^2)/2)) {f : V → ℝ} (hf : ContDiff ℝ ∞ f) (cf : HasCompactSupport f)
    (fe : ∀ x, f (-x) = f x) (f0 : ∫ x, w x * f x = 0) : 2 * ∫ x, w x * f x^2 ≤ ∑ i, ∫ x, w x * dd (v i) f x^2 := by
  have A0 (h : 𝓢(V,ℂ)) : AA v 0 h = Complex.normSq (∫ x, w x * h x) := by
    simp only [sw_inv h]
    --> ⊢ AA v 0 h = ↑(Complex.normSq (∫ (x : V), ↑(w x) * ∫ (k : V), (𝓕 h) k * ci ⟪x, (2 * π) • k⟫))
    rw [ci_swap hw (𝓕 h).integrable (by fun_prop), ← Complex.mul_conj, ← integral_conj, ← integral_prod_mul]
    --> ⊢ AA v 0 h = ∫ (z : V × V), ((𝓕 h) z.1 * ∫ (x : V), ↑(w x) * ci ⟪x, (2 * π) • z.1⟫) * (starRingEnd ℂ) ((𝓕 h) z.2 * ∫ (x : V), ↑(w x) * ci ⟪x, (2 * π) • z.2⟫) ∂volume.prod volume
    refine integral_congr_ae (.of_forall fun p => ?_)
    --> p : V × V  ⊢ (fun p => (𝓕 h) p.1 * (starRingEnd ℂ) ((𝓕 h) p.2) * ↑(AK v 0 p)) p = (fun z => …) p
    simp only [ch, map_mul, Complex.conj_ofReal]
    --> ⊢ … = (𝓕 h) p.1 * ↑(rexp ((-∑ i, ⟪(2 * π) • p.1, v i⟫ ^ 2) / 2)) * ((starRingEnd ℂ) ((𝓕 h) p.2) * ↑(rexp ((-∑ i, ⟪(2 * π) • p.2, v i⟫ ^ 2) / 2)))
    simp only [real_inner_smul_left]; simp [AK, bk, sq]; /-> ⊢ … * (Complex.exp ((-∑ x, 2 * ↑π * ↑⟪p.1, v x⟫ * (2 * ↑π * ↑⟪p.1, v x⟫)) / 2) * Complex.exp ((-∑ x, 2 * ↑π * ↑⟪p.2, v x⟫ * (2 * ↑π * ↑⟪p.2, v x⟫)) / 2)) = (𝓕 h) p.1 * Complex.exp ((-∑ x, 2 * ↑π * ↑⟪p.1, v x⟫ * (2 * ↑π * ↑⟪p.1, v x⟫)) / 2) * ((starRingEnd ℂ) ((𝓕 h) p.2) * Complex.exp ((-∑ x, 2 * ↑π * ↑⟪p.2, v x⟫ * (2 * ↑π * ↑⟪p.2, v x⟫)) / 2)) -/ ring
  have AS (h : 𝓢(V,ℂ)) : HasSum (fun n => (AA v n h).re) (∫ x, w x * Complex.normSq (h x)) := by
    suffices HasSum (fun n => AA v n h) (∫ x, w x * (h x * conj (h x))) by
      --> this : HasSum (fun n => AA v n h) (∫ (x : V), ↑(w x) * (h x * (starRingEnd ℂ) (h x)))
      simp only [Complex.mul_conj, ← Complex.ofReal_mul, integral_complex_ofReal] at this
      --> this : HasSum (fun n => AA v n h) ↑(∫ (x : V), w x * Complex.normSq (h x))
      exact Complex.hasSum_re this
    have e x : h x * conj (h x) = ∫ p : V × V, 𝓕 h p.1 * conj (𝓕 h p.2) * ci ⟪x,(2*π) • p.1-(2*π) • p.2⟫ := by
      rw [sw_inv h, ← integral_conj, ← integral_prod_mul]
      --> ⊢ ∫ (z : V × V), (𝓕 h) z.1 * ci ⟪x, (2 * π) • z.1⟫ * (starRingEnd ℂ) ((𝓕 h) z.2 * ci ⟪x, (2 * π) • z.2⟫) ∂volume.prod volume = …
      refine integral_congr_ae (.of_forall fun p => ?_)
      --> p : V × V  ⊢ (fun z => …) p = (fun p => …) p
      simp only [inner_sub_right]; simp only [map_mul, ci_conj, sub_eq_add_neg, ci_add]; /-> ⊢ (𝓕 h) p.1 * ci ⟪x, (2 * π) • p.1⟫ * ((starRingEnd ℂ) ((𝓕 h) p.2) * ci (-⟪x, (2 * π) • p.2⟫)) = … * (ci ⟪x, (2 * π) • p.1⟫ * ci (-⟪x, (2 * π) • p.2⟫)) -/ ring
    simp only [e]; rw [ci_swap hw (sw_int _) (by fun_prop)]
    --> ⊢ HasSum (fun n => AA v n h) (∫ (k : V × V), (𝓕 h) k.1 * (starRingEnd ℂ) ((𝓕 h) k.2) * ∫ (x : V), ↑(w x) * ci ⟪x, (2 * π) • k.1 - (2 * π) • k.2⟫)
    choose s s1 hs using AK_abs v
    --> s : V × V → ℝ;  s1 : ∀ (p : V × V), s p ≤ 1;  hs : ∀ (p : V × V), HasSum (fun n => |AK v n p|) (s p)
    refine hasSum_integral_of_dominated_convergence (fun n p => ‖𝓕 h p.1 * conj (𝓕 h p.2)‖ * |AK v n p|) (fun n => (AK_int v n _).1)
      (fun n => .of_forall fun p => by simp) (.of_forall fun p => ((hs p).mul_left _).summable) ?_ (.of_forall fun p => .mul_left _ ?_)
    --> ⊢ Integrable (fun a => ∑' (n : ℕ), ‖(𝓕 h) a.1 * (starRingEnd ℂ) ((𝓕 h) a.2)‖ * |AK v n a|) volume
    · simp only [tsum_mul_left, fun p => (hs p).tsum_eq]
      --> ⊢ Integrable (fun a => ‖(𝓕 h) a.1 * (starRingEnd ℂ) ((𝓕 h) a.2)‖ * s a) volume
      exact (sw_int _).norm.mul_bdd (c := 1) (aestronglyMeasurable_of_tendsto_ae _ (fun n => Continuous.aestronglyMeasurable (by unfold AK bk; fun_prop)) (.of_forall fun p => (hs p).tendsto_sum_nat))
        (.of_forall fun p => by rw [norm_of_nonneg ((hs p).nonneg fun _ => abs_nonneg _)]; /-> p : V × V  ⊢ s p ≤ 1 -/ exact s1 p)
    --> p : V × V
    --> ⊢ HasSum (fun n => ↑(AK v n p)) (∫ (x : V), ↑(w x) * ci ⟪x, (2 * π) • p.1 - (2 * π) • p.2⟫)
    · rw [ch, Complex.hasSum_ofReal]
      --> ⊢ HasSum (fun n => AK v n p) (rexp ((-∑ i, ⟪(2 * π) • p.1 - (2 * π) • p.2, v i⟫ ^ 2) / 2))
      have : -(∑ i, ⟪(2*π) • p.1-(2*π) • p.2,v i⟫^2)/2 = -bk v p.1 p.1/2 + -bk v p.2 p.2/2 + bk v p.1 p.2 := by
        simp only [bk, ← Finset.sum_neg_distrib, Finset.sum_div, ← Finset.sum_add_distrib, inner_sub_left, real_inner_smul_left]
        --> ⊢ ∑ i, -(2 * π * ⟪p.1, v i⟫ - 2 * π * ⟪p.2, v i⟫) ^ 2 / 2 = ∑ x, (-(2 * π * ⟪p.1, v x⟫ * (2 * π * ⟪p.1, v x⟫)) / 2 + -(2 * π * ⟪p.2, v x⟫ * (2 * π * ⟪p.2, v x⟫)) / 2 + 2 * π * ⟪p.1, v x⟫ * (2 * π * ⟪p.2, v x⟫))
        exact Finset.sum_congr rfl fun _ _ => by ring
      rw [this, exp_add, exp_add]; /-> ⊢ HasSum (fun n => AK v n p) (rexp (-bk v p.1 p.1 / 2) * rexp (-bk v p.2 p.2 / 2) * rexp (bk v p.1 p.2)) -/ exact (hs_exp _).mul_left _
  have AR (n : ℕ) h : (n+1) * (AA v (n+1) h).re = ∑ i, (AA v n (∂_{v i} h)).re := by simpa using congrArg Complex.re (AA_succ v n h)
  --> AR : ∀ (n : ℕ) (h : 𝓢(V, ℂ)), (↑n + 1) * (AA v (n + 1) h).re = ∑ i, (AA v n (∂_{v i} h)).re
  have AP n : ∀ h, 0 ≤ (AA v n h).re := by
    induction n with
    --> ⊢ ∀ (h : 𝓢(V, ℂ)), 0 ≤ (AA v 0 h).re
    | zero => intro h; rw [A0]; /-> h : 𝓢(V, ℂ)  ⊢ 0 ≤ (↑(Complex.normSq (∫ (x : V), ↑(w x) * h x))).re -/ exact Complex.normSq_nonneg _
    --> ih : ∀ (h : 𝓢(V, ℂ)), 0 ≤ (AA v n h).re  ⊢ ∀ (h : 𝓢(V, ℂ)), 0 ≤ (AA v (n + 1) h).re
    | succ n ih => exact fun h => nonneg_of_mul_nonneg_right (AR n h ▸ Finset.sum_nonneg fun _ _ => ih _) (Nat.cast_add_one_pos n)
  let h : 𝓢(V,ℂ) := (cf.comp_left (g := Complex.ofRealCLM) rfl).toSchwartzMap (Complex.ofRealCLM.contDiff.comp hf)
  have h1 x : h x = f x := rfl
  have df := hf.differentiable (by simp)
  --> df : Differentiable ℝ f
  have h2 (u : V) x : (∂_{u} h : 𝓢(V,ℂ)) x = ((dd u f x : ℝ) : ℂ) := by
    rw [SchwartzMap.lineDerivOp_apply_eq_fderiv]
    --> ⊢ (fderiv ℝ (⇑h) x) u = ↑(dd u f x)
    exact congrArg (· u) (Complex.ofRealCLM.hasFDerivAt.comp x (df x).hasFDerivAt).fderiv
  --> h2 : ∀ (u x : V), (∂_{u} h) x = ↑(dd u f x)
  have od u : ∫ x, w x * dd u f x = 0 := by
    have e x : dd u f (-x) = -dd u f x := by
      have := ((df (-x)).hasFDerivAt.comp x (hasFDerivAt_id x).neg).fderiv
      --> this : fderiv ℝ (f ∘ Neg.neg) x = fderiv ℝ f (-x) ∘SL (-ContinuousLinearMap.id ℝ V)
      simp only [Function.comp_def, Pi.neg_apply, id, fe] at this
      --> this : fderiv ℝ (fun x => f x) x = fderiv ℝ f (-x) ∘SL (-ContinuousLinearMap.id ℝ V)
      simp [dd, this]
    have := integral_neg_eq_self (fun x => w x * dd u f x) volume
    --> this : ∫ (x : V), w (-x) * dd u f (-x) = ∫ (x : V), w x * dd u f x
    simp only [we, e, mul_neg, integral_neg] at this; /-> this : -∫ (a : V), w a * dd u f a = ∫ (x : V), w x * dd u f x -/ linarith
  have z0 : AA v 0 h = 0 := by simp only [A0, h1, ← Complex.ofReal_mul, integral_complex_ofReal, f0]; /-> ⊢ ↑(Complex.normSq ↑0) = 0 -/ simp
  have z1 := AR 0 h
  --> z1 : (↑0 + 1) * (AA v (0 + 1) h).re = ∑ i, (AA v 0 (∂_{v i} h)).re
  simp only [A0, h2, ← Complex.ofReal_mul, integral_complex_ofReal, od] at z1; simp at z1
  --> z1 : (AA v 1 h).re = 0
  have s1 := ((hasSum_nat_add_iff' 1).2 (AS h)).mul_left 2
  --> s1 : HasSum (fun i => 2 * (AA v (i + 1) h).re) (2 * ((∫ (x : V), w x * Complex.normSq (h x)) - ∑ i ∈ Finset.range 1, (AA v i h).re))
  have s2 := hasSum_sum (s := Finset.univ) fun i _ => AS (∂_{v i} h)
  --> s2 : HasSum (fun b => ∑ i, (AA v b (∂_{v i} h)).re) (∑ i, ∫ (x : V), w x * Complex.normSq ((∂_{v i} h) x))
  simp only [← AR] at s2
  --> s2 : HasSum (fun b => (↑b + 1) * (AA v (b + 1) h).re) (∑ i, ∫ (x : V), w x * Complex.normSq ((∂_{v i} h) x))
  have := hasSum_le (fun n => by
    --> n : ℕ  ⊢ 2 * (AA v (n + 1) h).re ≤ (↑n + 1) * (AA v (n + 1) h).re
    rcases n with _|n
    --> ⊢ 2 * (AA v (0 + 1) h).re ≤ (↑0 + 1) * (AA v (0 + 1) h).re
    · simp [z1]
    --> ⊢ 2 * (AA v (n + 1 + 1) h).re ≤ (↑(n + 1) + 1) * (AA v (n + 1 + 1) h).re
    · exact mul_le_mul_of_nonneg_right (by push_cast; linarith [n.cast_nonneg (α := ℝ)]) (AP _ _)) s1 s2
  --> this : 2 * ((∫ (x : V), w x * Complex.normSq (h x)) - ∑ i ∈ Finset.range 1, (AA v i h).re) ≤ ∑ i, ∫ (x : V), w x * Complex.normSq ((∂_{v i} h) x)
  simpa [z0, h1, h2, sq] using this
def L12 (f : V → ℝ) : Prop := Integrable f ∧ MemLp f 2
lemma ft_ae {f : V → ℂ} (h1 : Integrable f) (h2 : MemLp f 2) : ⇑(𝓕 (h2.toLp f) : Lp ℂ 2 (volume : Measure V)) =ᵐ[volume] 𝓕 f := …  -- left out, as it's proved elsewhere
def FT (f : V → ℝ) : V → ℂ := 𝓕 fun x => (f x : ℂ)
lemma planch {f g : V → ℝ} (hf : L12 f) (hg : L12 g) : Integrable (fun k => FT g k * conj (FT f k)) ∧ ∫ k, FT g k * conj (FT f k) = (∫ x, f x * g x : ℝ) := by
  have f2 : MemLp (fun x => (f x:ℂ)) 2 := hf.2.ofReal
  have g2 : MemLp (fun x => (g x:ℂ)) 2 := hg.2.ofReal
  have e : (fun k => inner ℂ ((𝓕 f2.toLp : Lp ℂ 2 (volume : Measure V)) k) ((𝓕 g2.toLp : Lp ℂ 2 (volume : Measure V)) k)) =ᵐ[volume] fun k => FT g k * conj (FT f k) := by
    filter_upwards [ft_ae hf.1.ofReal f2, ft_ae hg.1.ofReal g2] with k a b
    --> k : V;  a : ↑↑(𝓕 (MemLp.toLp (fun x => ↑(f x)) f2)) k = 𝓕 (fun x => ↑(f x)) k
    --> b : ↑↑(𝓕 (MemLp.toLp (fun x => ↑(g x)) g2)) k = 𝓕 (fun x => ↑(g x)) k
    --> ⊢ … = FT g k * (starRingEnd ℂ) (FT f k)
    exact congrArg₂ (inner ℂ) a b
  refine ⟨(L2.integrable_inner _ _).congr e, ?_⟩
  --> ⊢ ∫ (k : V), FT g k * (starRingEnd ℂ) (FT f k) = ↑(∫ (x : V), f x * g x)
  rw [← integral_congr_ae e, ← L2.inner_def, Lp.inner_fourier_eq, L2.inner_def, ← integral_complex_ofReal]
  --> ⊢ ∫ (a : V), inner ℂ (↑↑(MemLp.toLp (fun x => ↑(f x)) f2) a) (↑↑(MemLp.toLp (fun x => ↑(g x)) g2) a) = ∫ (x : V), ↑(f x * g x)
  apply integral_congr_ae
  --> ⊢ (fun a => …) =ᵐ[volume] fun a => ↑(f a * g a)
  filter_upwards [f2.coeFn_toLp, g2.coeFn_toLp] with x a b
  --> x : V;  a : ↑↑(MemLp.toLp (fun x => ↑(f x)) f2) x = ↑(f x)
  --> b : ↑↑(MemLp.toLp (fun x => ↑(g x)) g2) x = ↑(g x)
  --> ⊢ inner ℂ (↑↑(MemLp.toLp (fun x => ↑(f x)) f2) x) (↑↑(MemLp.toLp (fun x => ↑(g x)) g2) x) = ↑(f x * g x)
  simp [a, b, mul_comm]
lemma planch' {f g : V → ℝ} (hf : L12 f) (hg : L12 g) : HI volume (fun k => (FT g k * conj (FT f k)).re) (∫ x, f x * g x) :=
  ⟨(planch hf hg).1.re, (integral_re (planch hf hg).1).trans (congrArg Complex.re (planch hf hg).2)⟩
lemma planch2 {f : V → ℝ} (hf : L12 f) : HI volume (fun k => Complex.normSq (FT f k)) (∫ x, f x * f x) :=
  (planch' hf hf).cg (fun k => by rw [Complex.mul_conj]; rfl) rfl
lemma autoc {f w m : V → ℝ} (hf : L12 f) (hw : Integrable w) (cm : Continuous m) (ch : ∀ k, ∫ x, w x * ci ⟪x,k⟫ = m k) :
    HI volume (fun k => Complex.normSq (FT f k) * m ((2*π) • k)) (∫ z, w z * ∫ x, f x * f (x+z)) := by
  refine ⟨(planch2 hf).1.mul_bdd (c := ∫ x, ‖w x‖) (Continuous.aestronglyMeasurable (by fun_prop)) (.of_forall fun k => ?_), ?_⟩
  --> k : V  ⊢ ‖m ((2 * π) • k)‖ ≤ ∫ (x : V), ‖w x‖
  · rw [← Complex.norm_real, ← ch]; /-> ⊢ ‖∫ (x : V), ↑(w x) * ci ⟪x, (2 * π) • k⟫‖ ≤ ∫ (x : V), ‖w x‖ -/ exact (norm_integral_le_integral_norm _).trans (by simp)
  --> ⊢ ∫ (x : V), … x = ∫ (z : V), w z * ∫ (x : V), f x * f (x + z)
  have e z : ∫ k, (Complex.normSq (FT f k) : ℂ) * ci ⟪z,(2*π) • k⟫ = (∫ x, f x * f (x+z) : ℝ) := by
    rw [← (planch hf (g := fun x => f (x+z)) ⟨hf.1.comp_add_right z, hf.2.comp_measurePreserving (measurePreserving_add_right _ z)⟩).2]
    --> ⊢ … = ∫ (k : V), FT (fun x => f (x + z)) k * (starRingEnd ℂ) (FT f k)
    congr 1; ext k
    --> k : V
    --> ⊢ ↑(Complex.normSq (FT f k)) * ci ⟪z, (2 * π) • k⟫ = FT (fun x => f (x + z)) k * (starRingEnd ℂ) (FT f k)
    have : FT (fun x => f (x+z)) k = ci (2*π*⟪z,k⟫) * FT f k :=
      congrFun (VectorFourier.fourierIntegral_comp_add_right 𝐞 volume (innerₗ V) (fun x => (f x:ℂ)) z) k
    rw [this, ← Complex.mul_conj, inner_smul_right]; /-> ⊢ FT f k * (starRingEnd ℂ) (FT f k) * ci (2 * π * ⟪z, k⟫) = ci (2 * π * ⟪z, k⟫) * FT f k * (starRingEnd ℂ) (FT f k) -/ ring
  have := ci_swap (a := fun k => (Complex.normSq (FT f k) : ℂ)) (K := fun k : V => (2*π) • k) hw (planch2 hf).1.ofReal (by fun_prop)
  --> this : ∫ (x : V), ↑(w x) * ∫ (k : V), ↑(Complex.normSq (FT f k)) * ci ⟪x, (2 * π) • k⟫ = ∫ (k : V), ↑(Complex.normSq (FT f k)) * ∫ (x : V), ↑(w x) * ci ⟪x, (2 * π) • k⟫
  simp only [e, ch, ← Complex.ofReal_mul, integral_complex_ofReal, Complex.ofReal_inj] at this
  --> this : ∫ (x : V), w x * ∫ (x_1 : V), f x_1 * f (x_1 + x) = ∫ (x : V), Complex.normSq (FT f x) * m ((2 * π) • x)
  exact this.symm
lemma ft_dd {f : V → ℝ} (hf : Integrable f) (df : Differentiable ℝ f) (v) (h : Integrable (dd v f)) (k) :
    FT (dd v f) k = Complex.I * ⟪(2*π) • k,v⟫ * FT f k := by
  have e (g : V → ℝ) : FT g k = ∫ x, g x * ci (-2*π*⟪x,k⟫) := by
    rw [FT, fourier_eq']; congr 1; ext x; /-> x : V  ⊢ Complex.exp (↑(-2 * π * ⟪x, k⟫) * Complex.I) • ↑(g x) = ↑(g x) * ci (-2 * π * ⟪x, k⟫) -/ exact mul_comm _ _
  have I {g : V → ℝ} (hg : Integrable g) : Integrable fun x => g x * ci (-2*π*⟪x,k⟫) :=
    hg.ofReal.mul_bdd (c := 1) (Continuous.aestronglyMeasurable (by fun_prop)) (.of_forall fun _ => (ci_norm _).le)
  have := integral_bilinear_hasLineDerivAt_right_eq_neg_left_of_integrable (μ := volume) (f := f) (f' := dd v f) (g := fun x => ci (-2*π*⟪x,k⟫))
    (g' := fun x => ci (-2*π*⟪x,k⟫) * ((-2*π*⟪v,k⟫ : ℝ)*Complex.I)) (v := v) (B := ContinuousLinearMap.lsmul ℝ ℝ)
  simp only [ContinuousLinearMap.lsmul_apply, Complex.real_smul, ← mul_assoc (f _ : ℂ)] at this
  have := this (I h) ((I hf).mul_const _) (I hf) (fun x _ => (df x).hasFDerivAt.hasLineDerivAt v) (fun x _ => by
    --> x : V;  x✝ : x ∈ tsupport f
    --> ⊢ HasLineDerivAt ℝ (fun x => ci (-2 * π * ⟪x, k⟫)) (ci (-2 * π * ⟪x, k⟫) * (↑(-2 * π * ⟪v, k⟫) * Complex.I)) x v
    simpa [HasLineDerivAt, ci, inner_add_left, real_inner_smul_left] using (((((hasDerivAt_id' (0:ℝ)).mul_const ⟪v,k⟫).const_add ⟪x,k⟫).const_mul (-2*π)).ofReal_comp.mul_const Complex.I).cexp)
  --> this : ∫ (x : V), ↑(f x) * ci (-2 * π * ⟪x, k⟫) * (↑(-2 * π * ⟪v, k⟫) * Complex.I) = -∫ (x : V), ↑(dd v f x) * ci (-2 * π * ⟪x, k⟫)
  rw [integral_mul_const, ← e, ← e] at this
  --> this : FT f k * (↑(-2 * π * ⟪v, k⟫) * Complex.I) = -FT (dd v f) k
  rw [real_inner_smul_left, real_inner_comm]; push_cast at *; /-> this : FT f k * (-2 * ↑π * ↑⟪v, k⟫ * Complex.I) = -FT (dd v f) k  ⊢ FT (dd v f) k = Complex.I * (2 * ↑π * ↑⟪v, k⟫) * FT f k -/ linear_combination this
theorem hminus {κ} (s : Finset κ) (v : ι → V) (m : ι → ℝ) {R g : V → ℝ} (hR : L12 R) (hg : L12 g) (dg : Differentiable ℝ g) (hd : ∀ i, L12 (dd (v i) g))
    (w M : κ → V → ℝ) (cs : κ → ℝ) (c0 k0 c : ℝ) (m0 : ∀ i, 0 ≤ m i) (hk : 0 < k0)
    (hw : ∀ j ∈ s, Integrable (w j) ∧ Continuous (M j) ∧ ∀ k, ∫ x, w j x * ci ⟪x,k⟫ = M j k)
    (hM : ∀ k, 1 ≤ (∑ i, m i*⟪k,v i⟫^2+k0)*(c0+∑ j ∈ s, cs j*M j k)) :
    0 ≤ c^2*(∑ i, m i*(∫ x, dd (v i) g x * dd (v i) g x)+k0*∫ x, g x * g x) + 2*c*(∫ x, R x * g x) +
      (c0*(∫ x, R x * R x)+∑ j ∈ s, cs j*∫ z, w j z * ∫ x, R x * R (x+z)) := by
  rw [← (((((HI.sum .univ fun i _ => (planch2 (hd i)).mul (m i)).add ((planch2 hg).mul k0)).mul (c^2)).add ((planch' hR hg).mul (2*c))).add
    (((planch2 hR).mul c0).add (HI.sum s fun j hj => (autoc hR (hw j hj).1 (hw j hj).2.1 (hw j hj).2.2).mul (cs j)))).2]
  --> ⊢ 0 ≤ ∫ (x : V), (fun x => c ^ 2 * (∑ i, m i * Complex.normSq (FT (dd (v i) g) x) + k0 * Complex.normSq (FT g x)) + 2 * c * (FT g x * (starRingEnd ℂ) (FT R x)).re + (c0 * Complex.normSq (FT R x) + ∑ i ∈ s, cs i * (Complex.normSq (FT R x) * M i ((2 * π) • x)))) x
  refine integral_nonneg fun k => ?_
  --> k : V
  --> ⊢ 0 k ≤ c ^ 2 * (∑ i, m i * Complex.normSq (FT (dd (v i) g) k) + k0 * Complex.normSq (FT g k)) + 2 * c * (FT g k * (starRingEnd ℂ) (FT R k)).re + (c0 * Complex.normSq (FT R k) + ∑ i ∈ s, cs i * (Complex.normSq (FT R k) * M i ((2 * π) • k)))
  have h := hM ((2*π) • k)
  --> h : 1 ≤ (∑ i, m i * ⟪(2 * π) • k, v i⟫ ^ 2 + k0) * (c0 + ∑ j ∈ s, cs j * M j ((2 * π) • k))
  have p : 0 < ∑ i, m i*⟪(2*π) • k,v i⟫^2+k0 := add_pos_of_nonneg_of_pos (Finset.sum_nonneg fun i _ => mul_nonneg (m0 i) (sq_nonneg _)) hk
  simp only [fun i => ft_dd hg.1 dg _ (hd i).1, Complex.normSq_mul, Complex.normSq_I, Complex.normSq_ofReal, one_mul, ← sq, mul_comm (Complex.normSq (FT R k)), ← mul_assoc, ← Finset.sum_mul, ← add_mul, Pi.zero_apply]
  --> ⊢ 0 ≤ c ^ 2 * (∑ i, m i * ⟪(2 * π) • k, v i⟫ ^ 2 + k0) * Complex.normSq (FT g k) + … + (c0 + ∑ i ∈ s, cs i * M i ((2 * π) • k)) * Complex.normSq (FT R k)
  generalize ∑ i, m i*⟪(2*π) • k,v i⟫^2+k0 = T at *
  --> T : ℝ;  h : 1 ≤ T * (c0 + ∑ j ∈ s, cs j * M j ((2 * π) • k));  p : 0 < T
  --> ⊢ 0 ≤ c ^ 2 * T * Complex.normSq (FT g k) + … + …
  generalize c0+∑ j ∈ s, cs j*M j ((2*π) • k) = S at *
  --> S : ℝ;  h : 1 ≤ T * S  ⊢ 0 ≤ … + S * Complex.normSq (FT R k)
  generalize FT g k = a; generalize FT R k = b
  --> a b : ℂ
  --> ⊢ 0 ≤ c ^ 2 * T * Complex.normSq a + 2 * c * (a * (starRingEnd ℂ) b).re + S * Complex.normSq b
  refine nonneg_of_mul_nonneg_right ?_ p
  --> ⊢ 0 ≤ T * (c ^ 2 * T * Complex.normSq a + 2 * c * (a * (starRingEnd ℂ) b).re + S * Complex.normSq b)
  have := mul_le_mul_of_nonneg_right h (Complex.normSq_nonneg b)
  --> this : 1 * Complex.normSq b ≤ T * S * Complex.normSq b
  simp only [Complex.normSq_apply, Complex.mul_re, Complex.conj_re, Complex.conj_im] at *
  --> this : 1 * (b.re * b.re + b.im * b.im) ≤ T * S * (b.re * b.re + b.im * b.im)
  --> ⊢ 0 ≤ T * (c ^ 2 * T * (a.re * a.re + a.im * a.im) + 2 * c * (a.re * b.re - a.im * -b.im) + S * (b.re * b.re + b.im * b.im))
  linarith [sq_nonneg (c*T*a.re+b.re), sq_nonneg (c*T*a.im+b.im)]
end

noncomputable section
open MeasureTheory Filter Topology Real Matrix
open scoped RealInnerProductSpace ContDiff Kronecker MatrixOrder
abbrev X := EuclideanSpace ℝ (Fin 3 × Fin 3)
abbrev M3 := Matrix (Fin 3) (Fin 3) ℝ
abbrev V3 := Fin 3 → ℝ
def mx (A : M3) : X →L[ℝ] X := (toEuclideanLin (A ⊗ₖ (1:M3))).toContinuousLinearMap
lemma mx_ap (A : M3) (x : X) (i j) : mx A x (i,j) = ∑ k, A i k * x (k,j) := by
  simp [mx, mulVec, dotProduct, Fintype.sum_prod_type, one_apply]
def pr (w : V3) : X →L[ℝ] R3 := LinearMap.toContinuousLinearMap
  {toFun := fun x => WithLp.toLp 2 fun j => ∑ i, w i*x (i,j)
   map_add' := by intros; ext; simp [Fin.sum_univ_three]; ring
   map_smul' := by intros; ext; simp [Fin.sum_univ_three]; ring}
lemma pr_ap (w x j) : pr w x j = ∑ i, w i*x (i,j) := rfl
def ev (w : V3) (k : R3) : X := WithLp.toLp 2 fun p => w p.1*k p.2
lemma ev_ap (w k i j) : ev w k (i,j) = w i*k j := rfl
lemma inX (x y : X) : ⟪x,y⟫ = ∑ i, ∑ j, x (i,j)*y (i,j) := by simp [PiLp.inner_apply, Fintype.sum_prod_type, mul_comm]
lemma inR (x y : R3) : ⟪x,y⟫ = ∑ j, x j*y j := by simp [PiLp.inner_apply, mul_comm]
def bf (A : M3) (u v : V3) : ℝ := ∑ i, ∑ j, u i*A i j*v j
macro "crd" : tactic => `(tactic| simp only [← real_inner_self_eq_norm_sq, inX, inR, mx_ap, pr_ap, ev_ap, bf, Fin.sum_univ_three, PiLp.add_apply, PiLp.sub_apply, PiLp.neg_apply, PiLp.smul_apply, smul_eq_mul, Matrix.mul_apply, Matrix.add_apply, Matrix.sub_apply, Matrix.smul_apply, Matrix.transpose_apply])
lemma mx_mul (A B x) : mx (A*B) x = mx A (mx B x) := by ext ⟨i,j⟩; crd; /-> i j : Fin 3  ⊢ (long) -/ ring
lemma mx_add (A B x) : mx (A+B) x = mx A x+mx B x := by ext ⟨i,j⟩; crd; /-> i j : Fin 3  ⊢ (A i 0 + B i 0) * x.ofLp (0, j) + (A i 1 + B i 1) * x.ofLp (1, j) + (A i 2 + B i 2) * x.ofLp (2, j) = A i 0 * x.ofLp (0, j) + A i 1 * x.ofLp (1, j) + A i 2 * x.ofLp (2, j) + (B i 0 * x.ofLp (0, j) + B i 1 * x.ofLp (1, j) + B i 2 * x.ofLp (2, j)) -/ ring
lemma mx_sub (A B x) : mx (A-B) x = mx A x-mx B x := by ext ⟨i,j⟩; crd; /-> i j : Fin 3  ⊢ (A i 0 - B i 0) * x.ofLp (0, j) + (A i 1 - B i 1) * x.ofLp (1, j) + (A i 2 - B i 2) * x.ofLp (2, j) = A i 0 * x.ofLp (0, j) + A i 1 * x.ofLp (1, j) + A i 2 * x.ofLp (2, j) - (B i 0 * x.ofLp (0, j) + B i 1 * x.ofLp (1, j) + B i 2 * x.ofLp (2, j)) -/ ring
lemma mx_smul (c : ℝ) (A x) : mx (c • A) x = c • mx A x := by ext ⟨i,j⟩; crd; /-> i j : Fin 3  ⊢ c * A i 0 * x.ofLp (0, j) + c * A i 1 * x.ofLp (1, j) + c * A i 2 * x.ofLp (2, j) = c * (A i 0 * x.ofLp (0, j) + A i 1 * x.ofLp (1, j) + A i 2 * x.ofLp (2, j)) -/ ring
lemma mx_one (x) : mx 1 x = x := by ext ⟨i,j⟩; /-> i j : Fin 3  ⊢ ((mx 1) x).ofLp (i, j) = x.ofLp (i, j) -/ simp [mx_ap, one_apply]
lemma mx_tr (A x y) : ⟪mx A x,y⟫ = ⟪x,mx Aᵀ y⟫ := by crd; ring
lemma pr_ev (w x k) : ⟪pr w x,k⟫ = ⟪x,ev w k⟫ := by crd; ring
lemma ev_ev (A u v k l) : ⟪ev u k,mx A (ev v l)⟫ = bf A u v*⟪k,l⟫ := by crd; ring
def qf (A : M3) (x : X) : ℝ := ⟪x,mx A x⟫
def gs (A : M3) (x : X) : ℝ := exp (-qf A x/2)
lemma gs_pos (A x) : 0 < gs A x := exp_pos _
@[fun_prop] lemma gs_sm (A) : ContDiff ℝ ∞ (gs A) := ((contDiff_id.inner ℝ (mx A).contDiff).neg.div_const 2).exp
@[fun_prop] lemma gs_c (A) : Continuous (gs A) := (gs_sm A).continuous
lemma gs_add (A B x) : gs (A+B) x = gs A x*gs B x := by simp only [gs,qf,mx_add,inner_add_right,← exp_add]; congr 1; /-> ⊢ -(⟪x, (mx A) x⟫ + ⟪x, (mx B) x⟫) / 2 = -⟪x, (mx A) x⟫ / 2 + -⟪x, (mx B) x⟫ / 2 -/ ring
lemma gs_neg (A x) : gs A (-x) = gs A x := by simp [gs,qf]
def Z0 : ℝ := √(2*π)^9
def zz (A : M3) : ℝ := 1/√A.det^3
lemma Z0p : 0 < Z0 := by unfold Z0; positivity
variable {A B C : M3}
lemma zzp (h : A.PosDef) : 0 < zz A := by have := h.det_pos; unfold zz; /-> this : 0 < det A  ⊢ 0 < 1 / √(det A) ^ 3 -/ positivity
lemma pdt (h : A.PosDef) : Aᵀ = A := by simpa using h.1.eq
lemma pdu (h : A.PosDef) : IsUnit A.det := h.det_pos.ne'.isUnit
lemma mx_sy (h : Aᵀ = A) (x y) : ⟪x,mx A y⟫ = ⟪y,mx A x⟫ := by rw [real_inner_comm, mx_tr, h]
lemma qf_ad (h : Aᵀ = A) (x y) : qf A (x+y) = qf A x+2*⟪x,mx A y⟫+qf A y := by
  simp only [qf,map_add,inner_add_left,inner_add_right,mx_sy h y x]; /-> ⊢ ⟪x, (mx A) x⟫ + ⟪x, (mx A) y⟫ + (⟪x, (mx A) y⟫ + ⟪y, (mx A) y⟫) = ⟪x, (mx A) x⟫ + 2 * ⟪x, (mx A) y⟫ + ⟪y, (mx A) y⟫ -/ ring
lemma qf_mx (A L x) : qf A (mx L x) = qf (Lᵀ*A*L) x := by simp only [qf,mx_mul,mx_tr]
lemma qf_ev (A u k) : qf A (ev u k) = bf A u u*‖k‖^2 := by simp [qf,ev_ev]
lemma qf_one (x) : qf 1 x = ‖x‖^2 := by simp [qf,mx_one]
lemma fac (h : A.PosSemidef) : ∃ L : M3, A = Lᵀ*L := by
  obtain ⟨L,e⟩ := CStarAlgebra.nonneg_iff_eq_star_mul_self.1 h.nonneg
  --> L : Matrix (Fin 3) (Fin 3) ℝ;  e : A = star L * L
  exact ⟨L,e⟩
lemma qf_f (L x) : qf (Lᵀ*L) x = ‖mx L x‖^2 := by rw [← qf_one,qf_mx,mul_one]
lemma qf0 (h : A.PosSemidef) (x) : 0 ≤ qf A x := by obtain ⟨L,rfl⟩ := fac h; rw [qf_f]; /-> L : M3;  h : (Lᵀ * L).PosSemidef  ⊢ 0 ≤ ‖(mx L) x‖ ^ 2 -/ positivity
lemma gft (h : A.PosDef) (k : X) : ∫ x, gs A x*ci ⟪x,k⟫ = (Z0*zz A*gs A⁻¹ k : ℝ) := by
  obtain ⟨L,e⟩ := fac h.posSemidef
  --> L : M3;  e : A = Lᵀ * L
  have d : A.det = L.det^2 := by simp [e,sq]
  have l : L.det ≠ 0 := by intro z; have := h.det_pos; /-> z : det L = 0;  this : 0 < det A  ⊢ False -/ simp [d,z] at this
  have D : LinearMap.det (mx L).toLinearMap = L.det^3 := by
    simp [mx, toEuclideanLin_eq_toLin_orthonormal, det_kronecker]
  have m := Measure.map_linearMap_addHaar_eq_smul_addHaar (volume : Measure X) (f := (mx L).toLinearMap) (by simp [D,l])
  --> m : Measure.map (⇑↑(mx L)) volume = ENNReal.ofReal |(LinearMap.det ↑(mx L))⁻¹| • volume
  have I := integral_map (μ := volume) (φ := (mx L).toLinearMap) (f := fun v : X => Complex.exp (-((1:ℝ)/2)*‖v‖^2+Complex.I*⟪mx L⁻¹ᵀ k,v⟫)) (mx L).continuous.aemeasurable (Continuous.aestronglyMeasurable (by fun_prop))
  --> I : ∫ (y : X), Complex.exp (-(↑1 / 2) * ↑‖y‖ ^ 2 + Complex.I * ↑⟪(mx L⁻¹ᵀ) k, y⟫) ∂Measure.map (⇑↑(mx L)) volume = ∫ (x : X), Complex.exp (-(↑1 / 2) * ↑‖↑(mx L) x‖ ^ 2 + Complex.I * ↑⟪(mx L⁻¹ᵀ) k, ↑(mx L) x⟫)
  rw [m,integral_smul_measure,gint one_pos,D,ENNReal.toReal_ofReal (abs_nonneg _)] at I
  --> I : |(det L ^ 3)⁻¹| • (↑((√(2 * π) / √1) ^ Module.finrank ℝ X) * Complex.exp (Complex.I ^ 2 * ↑‖(mx L⁻¹ᵀ) k‖ ^ 2 / (2 * ↑1))) = …
  convert I.symm using 1
  --> ⊢ ∫ (x : X), ↑(gs A x) * ci ⟪x, k⟫ = ∫ (x : X), Complex.exp (-(↑1 / 2) * ↑‖↑(mx L) x‖ ^ 2 + Complex.I * ↑⟪(mx L⁻¹ᵀ) k, ↑(mx L) x⟫)
  · congr 1; ext x
    --> x : X
    --> ⊢ ↑(gs A x) * ci ⟪x, k⟫ = Complex.exp (-(↑1 / 2) * ↑‖↑(mx L) x‖ ^ 2 + Complex.I * ↑⟪(mx L⁻¹ᵀ) k, ↑(mx L) x⟫)
    rw [mx_tr,transpose_transpose,ContinuousLinearMap.coe_coe,← mx_mul,nonsing_inv_mul _ l.isUnit,mx_one,real_inner_comm,gs,e,qf_f,ci]
    --> ⊢ ↑(rexp (-‖(mx L) x‖ ^ 2 / 2)) * Complex.exp (↑⟪k, x⟫ * Complex.I) = Complex.exp (-(↑1 / 2) * ↑‖(mx L) x‖ ^ 2 + Complex.I * ↑⟪k, x⟫)
    push_cast; rw [← Complex.exp_add]; congr 1; /-> ⊢ -↑‖(mx L) x‖ ^ 2 / 2 + ↑⟪k, x⟫ * Complex.I = -(1 / 2) * ↑‖(mx L) x‖ ^ 2 + Complex.I * ↑⟪k, x⟫ -/ ring
  --> ⊢ ↑(Z0 * zz A * gs A⁻¹ k) = |(det L ^ 3)⁻¹| • (↑((√(2 * π) / √1) ^ Module.finrank ℝ X) * Complex.exp (Complex.I ^ 2 * ↑‖(mx L⁻¹ᵀ) k‖ ^ 2 / (2 * ↑1)))
  · have : A⁻¹ = L⁻¹ᵀᵀ*L⁻¹ᵀ := by rw [e,Matrix.mul_inv_rev,transpose_transpose,transpose_nonsing_inv]
    rw [gs,this,qf_f,zz,d,sqrt_sq_eq_abs,Z0]; simp; /-> ⊢ (↑√2 * ↑√π) ^ 9 * (↑|det L| ^ 3)⁻¹ * Complex.exp (-↑‖(mx L⁻¹ᵀ) k‖ ^ 2 / 2) = (↑|det L| ^ 3)⁻¹ * ((↑√2 * ↑√π) ^ 9 * Complex.exp (-↑‖(mx L⁻¹ᵀ) k‖ ^ 2 / 2)) -/ ring
lemma gft' (h : A.PosDef) (k : X) : ∫ x, (gs A x/(Z0*zz A) : ℝ)*ci ⟪x,k⟫ = gs A⁻¹ k := by
  simp_rw [Complex.ofReal_div,div_mul_eq_mul_div]; rw [integral_div,gft h]; norm_cast
  --> ⊢ Z0 * zz A * gs A⁻¹ k / (Z0 * zz A) = gs A⁻¹ k
  have := Z0p; have := zzp h; /-> this✝ : 0 < Z0;  this : 0 < zz A -/ field_simp
lemma bf_pos (h : A.PosDef) {u : V3} (hu : u ≠ 0) : 0 < bf A u u := by
  simpa [bf,dotProduct,mulVec,Finset.mul_sum,mul_assoc] using h.dotProduct_mulVec_pos hu
lemma gp1 (h : A.PosDef) {u v : V3} (hu : u ≠ 0) (hv : v ≠ 0) : GP volume (gs A) (pr u) (pr v) (Z0*zz A) (bf A⁻¹ u u) (bf A⁻¹ v v) (bf A⁻¹ u v) := by
  refine ⟨fun x => (gs_pos _ _).le,by fun_prop,by fun_prop,by fun_prop,mul_pos Z0p (zzp h),bf_pos h.inv hu,bf_pos h.inv hv,fun k l => ?_⟩
  --> k l : R3
  --> ⊢ ∫ (x : X), ↑(gs A x) * ci (⟪(pr u) x, k⟫ + ⟪(pr v) x, l⟫) = ↑(Z0 * zz A * rexp (-(bf A⁻¹ u u * ‖k‖ ^ 2 + 2 * bf A⁻¹ u v * ⟪k, l⟫ + bf A⁻¹ v v * ‖l‖ ^ 2) / 2))
  simp_rw [pr_ev,← inner_add_right]; /-> ⊢ ∫ (x : X), ↑(gs A x) * ci ⟪x, ev u k + ev v l⟫ = … -/ rw [gft h,gs,qf_ad (pdt h.inv),qf_ev,qf_ev,ev_ev,mul_assoc 2]
lemma psc (h : A.PosDef) (L : M3) : (Lᵀ*A*L).PosSemidef := by simpa using h.posSemidef.conjTranspose_mul_mul_same L
lemma gp2 (a : A.PosDef) (b : B.PosDef) (c : C.PosDef) {S P D F U W V : M3} (hS : S = (A+B)⁻¹) (hP : P = B*S) (hD : D = C+(B-P*B)) (hF : F = D⁻¹) (hU : U = S+Pᵀ*F*P) (hW : W = U-Pᵀ*F) (hV : V = W-(Pᵀ*F)ᵀ+F) {u v : V3} (hu : u ≠ 0) (hv : v ≠ 0) :
    GP (volume.prod volume) (fun p : X × X => gs C p.1/(Z0*zz C)*(gs A p.2*gs B (p.2+p.1))) (fun p => pr u p.2) (fun p => pr v (p.2+p.1)) (Z0*(zz (A+B)*(zz D/zz C))) (bf U u u) (bf V v v) (bf W u v) := by
  have ab := a.add b
  --> ab : (A + B).PosDef
  have s : S.PosDef := hS ▸ ab.inv
  have e1 : P*(A+B) = B := by rw [hP,hS,mul_assoc,nonsing_inv_mul _ (pdu ab),mul_one]
  have e2 : (A+B)*Pᵀ = B := by simpa [pdt a,pdt b] using congrArg transpose e1
  have d : D.PosDef := by
    rw [hD]; apply c.add_posSemidef
    --> ⊢ PosSemidef (B - P * B)
    convert (psc a Pᵀ).add (psc b (1-Pᵀ)) using 1
    --> ⊢ B - P * B = Pᵀᵀ * A * Pᵀ + (1 - Pᵀ)ᵀ * B * (1 - Pᵀ)
    have : P*A = B-P*B := by rw [eq_sub_iff_add_eq,← mul_add,e1]
    simp only [transpose_sub,transpose_transpose,transpose_one,this]; /-> ⊢ B - P * B = (B - P * B) * Pᵀ + (1 - P) * B * (1 - Pᵀ) -/ noncomm_ring
  have f : F.PosDef := hF ▸ d.inv
  have V' : V = S+(1-P)ᵀ*F*(1-P) := by
    simp only [hV,hW,hU,transpose_sub,transpose_mul,transpose_transpose,transpose_one,pdt f]; /-> ⊢ S + Pᵀ * F * P - Pᵀ * F - F * P + F = S + (1 - Pᵀ) * F * (1 - P) -/ noncomm_ring
  have z0 := Z0p; have z1 := zzp ab; have z2 := zzp c; have z3 := zzp d
  --> z0 : 0 < Z0;  z1 : 0 < zz (A + B);  z2 : 0 < zz C;  z3 : 0 < zz D
  refine ⟨fun x => by unfold gs; positivity,by fun_prop,by fun_prop,by fun_prop,by positivity,bf_pos (hU ▸ s.add_posSemidef (psc f _)) hu,bf_pos (V' ▸ s.add_posSemidef (psc f _)) hv,fun k l => ?_⟩
  --> k l : R3
  --> ⊢ ∫ (x : X × X), ↑(gs C x.1 / (Z0 * zz C) * (gs A x.2 * gs B (x.2 + x.1))) * ci (⟪(pr u) x.2, k⟫ + ⟪(pr v) (x.2 + x.1), l⟫) ∂volume.prod volume = ↑(Z0 * (zz (A + B) * (zz D / zz C)) * rexp (-(bf U u u * ‖k‖ ^ 2 + 2 * bf W u v * ⟪k, l⟫ + bf V v v * ‖l‖ ^ 2) / 2))
  have mp : MeasurePreserving (fun p : X × X => (p.1,p.2+-mx Pᵀ p.1)) (volume.prod volume) (volume.prod volume) :=
    (MeasurePreserving.id volume).skew_product (g := fun z x => x+-mx Pᵀ z) (by unfold Function.uncurry; fun_prop) (ae_of_all _ fun z => map_add_right_eq_self _ _)
  rw [← mp.map_eq,integral_map mp.aemeasurable (Continuous.aestronglyMeasurable (by fun_prop))]
  --> ⊢ ∫ (x : X × X), ↑(gs C (x.1, x.2 + -(mx Pᵀ) x.1).1 / (Z0 * zz C) * (gs A (x.1, x.2 + -(mx Pᵀ) x.1).2 * gs B ((x.1, x.2 + -(mx Pᵀ) x.1).2 + (x.1, x.2 + -(mx Pᵀ) x.1).1))) * ci (⟪(pr u) (x.1, x.2 + -(mx Pᵀ) x.1).2, k⟫ + ⟪(pr v) ((x.1, x.2 + -(mx Pᵀ) x.1).2 + (x.1, x.2 + -(mx Pᵀ) x.1).1), l⟫) ∂volume.prod volume = …
  have g (z x) : gs C z*(gs A (x+-mx Pᵀ z)*gs B (x+-mx Pᵀ z+z)) = gs D z*gs (A+B) x := by
    have h1 (y) : qf (A+B) y = qf A y+qf B y := by simp [qf,mx_add,inner_add_right]
    have h2 := qf_ad (pdt ab) x (-mx Pᵀ z)
    --> h2 : qf (A + B) (x + -(mx Pᵀ) z) = qf (A + B) x + 2 * ⟪x, (mx (A + B)) (-(mx Pᵀ) z)⟫ + qf (A + B) (-(mx Pᵀ) z)
    have h3 : qf (A+B) (-mx Pᵀ z) = ⟪z,mx P (mx B z)⟫ := by rw [qf,map_neg,inner_neg_neg,← mx_mul,e2,mx_tr,transpose_transpose]
    have h4 : qf D z = qf C z+(qf B z-⟪z,mx P (mx B z)⟫) := by simp [hD,qf,mx_add,mx_sub,mx_mul,inner_add_right,inner_sub_right]
    rw [h3,h1,map_neg,← mx_mul,e2,inner_neg_right] at h2
    --> h2 : qf A (x + -(mx Pᵀ) z) + qf B (x + -(mx Pᵀ) z) = qf (A + B) x + 2 * -⟪x, (mx B) z⟫ + ⟪z, (mx P) ((mx B) z)⟫
    simp only [gs,← exp_add]; congr 1
    --> ⊢ -qf C z / 2 + (-qf A (x + -(mx Pᵀ) z) / 2 + -qf B (x + -(mx Pᵀ) z + z) / 2) = -qf D z / 2 + -qf (A + B) x / 2
    rw [qf_ad (pdt b) _ z,inner_add_left,inner_neg_left,mx_tr,transpose_transpose]; /-> ⊢ -qf C z / 2 + (-qf A (x + -(mx Pᵀ) z) / 2 + -(qf B (x + -(mx Pᵀ) z) + 2 * (⟪x, (mx B) z⟫ + -⟪z, (mx P) ((mx B) z)⟫) + qf B z) / 2) = -qf D z / 2 + -qf (A + B) x / 2 -/ linarith
  trans ∫ p : X × X, (gs D p.1*ci ⟪p.1,ev v l-mx P (ev u k+ev v l)⟫/(Z0*zz C:ℝ))*(gs (A+B) p.2*ci ⟪p.2,ev u k+ev v l⟫) ∂(volume.prod volume)
  --> ⊢ … = ∫ (p : X × X), ↑(gs D p.1) * ci ⟪p.1, ev v l - (mx P) (ev u k + ev v l)⟫ / ↑(Z0 * zz C) * (↑(gs (A + B) p.2) * ci ⟪p.2, ev u k + ev v l⟫) ∂volume.prod volume
  · congr 1; ext ⟨z,x⟩; dsimp only
    --> z x : X
    --> ⊢ ↑(gs C z / (Z0 * zz C) * (gs A (x + -(mx Pᵀ) z) * gs B (x + -(mx Pᵀ) z + z))) * ci (⟪(pr u) (x + -(mx Pᵀ) z), k⟫ + ⟪(pr v) (x + -(mx Pᵀ) z + z), l⟫) = ↑(gs D z) * ci ⟪z, ev v l - (mx P) (ev u k + ev v l)⟫ / ↑(Z0 * zz C) * (↑(gs (A + B) x) * ci ⟪x, ev u k + ev v l⟫)
    rw [div_mul_eq_mul_div (gs C z),g,show ⟪pr u (x+-mx Pᵀ z),k⟫+⟪pr v (x+-mx Pᵀ z+z),l⟫ = ⟪z,ev v l-mx P (ev u k+ev v l)⟫+⟪x,ev u k+ev v l⟫ by
      rw [pr_ev,pr_ev]; simp only [inner_add_left,inner_neg_left,mx_tr,transpose_transpose,map_add,inner_add_right,inner_sub_right]; ring,ci_add]
    --> ⊢ ↑(gs D z * gs (A + B) x / (Z0 * zz C)) * (… * ci ⟪x, ev u k + ev v l⟫) = ↑(gs D z) * ci ⟪z, ev v l - (mx P) (ev u k + ev v l)⟫ / ↑(Z0 * zz C) * …
    push_cast; /-> ⊢ ↑(gs D z) * ↑(gs (A + B) x) / (↑Z0 * ↑(zz C)) * … = … / (↑Z0 * ↑(zz C)) * … -/ ring
  --> ⊢ ∫ (p : X × X), ↑(gs D p.1) * ci ⟪p.1, ev v l - (mx P) (ev u k + ev v l)⟫ / ↑(Z0 * zz C) * (↑(gs (A + B) p.2) * ci ⟪p.2, ev u k + ev v l⟫) ∂volume.prod volume = …
  rw [integral_prod_mul (fun z => gs D z*ci ⟪z,ev v l-mx P (ev u k+ev v l)⟫/(Z0*zz C:ℝ)) (fun x => gs (A+B) x*ci ⟪x,ev u k+ev v l⟫),integral_div,gft d,gft ab,← hS,← hF]
  --> ⊢ ↑(Z0 * zz D * gs F (ev v l - (mx P) (ev u k + ev v l))) / ↑(Z0 * zz C) * ↑(Z0 * zz (A + B) * gs S (ev u k + ev v l)) = …
  have : exp (-(bf U u u*‖k‖^2+2*bf W u v*⟪k,l⟫+bf V v v*‖l‖^2)/2) = gs F (ev v l-mx P (ev u k+ev v l))*gs S (ev u k+ev v l) := by
    rw [← qf_ev,← qf_ev,mul_assoc 2,← ev_ev,gs,gs,← exp_add]; congr 1
    --> ⊢ -(qf U (ev u k) + 2 * ⟪ev u k, (mx W) (ev v l)⟫ + qf V (ev v l)) / 2 = -qf F (ev v l - (mx P) (ev u k + ev v l)) / 2 + -qf S (ev u k + ev v l) / 2
    generalize ev u k = x; generalize ev v l = y
    --> x y : X
    --> ⊢ -(qf U x + 2 * ⟪x, (mx W) y⟫ + qf V y) / 2 = -qf F (y - (mx P) (x + y)) / 2 + -qf S (x + y) / 2
    rw [show y-mx P (x+y) = mx P (-x)+mx (1-P) y by simp [mx_sub,mx_one]; abel,qf_ad (pdt f),qf_ad (pdt s),qf_mx,qf_mx,mx_tr,V',hW,hU]
    --> ⊢ -(qf (S + Pᵀ * F * P) x + 2 * ⟪x, (mx (S + Pᵀ * F * P - Pᵀ * F)) y⟫ + qf (S + (1 - P)ᵀ * F * (1 - P)) y) / 2 = -(qf (Pᵀ * F * P) (-x) + 2 * ⟪-x, (mx Pᵀ) ((mx F) ((mx (1 - P)) y))⟫ + qf ((1 - P)ᵀ * F * (1 - P)) y) / 2 + -(qf S x + 2 * ⟪x, (mx S) y⟫ + qf S y) / 2
    generalize (1-P)ᵀ*F*(1-P) = N
    --> N : Matrix (Fin 3) (Fin 3) ℝ  ⊢ -(… + qf (S + N) y) / 2 = -(… + qf N y) / 2 + …
    simp only [qf,mx_add,mx_sub,mx_one,mx_mul,map_neg,map_sub,inner_add_right,inner_sub_right,inner_neg_left,inner_neg_right]; /-> ⊢ -(⟪x, (mx S) x⟫ + ⟪x, (mx Pᵀ) ((mx F) ((mx P) x))⟫ + 2 * (⟪x, (mx S) y⟫ + ⟪x, (mx Pᵀ) ((mx F) ((mx P) y))⟫ - ⟪x, (mx Pᵀ) ((mx F) y)⟫) + (⟪y, (mx S) y⟫ + ⟪y, (mx N) y⟫)) / 2 = -(- -⟪x, (mx Pᵀ) ((mx F) ((mx P) x))⟫ + 2 * (-⟪x, (mx Pᵀ) ((mx F) y)⟫ - -⟪x, (mx Pᵀ) ((mx F) ((mx P) y))⟫) + ⟪y, (mx N) y⟫) / 2 + -(⟪x, (mx S) x⟫ + 2 * ⟪x, (mx S) y⟫ + ⟪y, (mx S) y⟫) / 2 -/ ring
  rw [this]; norm_cast; /-> ⊢ Z0 * zz D * … / (Z0 * zz C) * … = Z0 * (zz (A + B) * (zz D / zz C)) * (gs F (ev v l - (mx P) (ev u k + ev v l)) * gs S (ev u k + ev v l)) -/ field_simp
def WW : Fin 6 → V3 := ![![1,0,0],![0,1,0],![0,0,1],![1,-1,0],![1,0,-1],![0,1,-1]]
def qq : Fin 6 → ℝ := ![-1,-1,1,1,-1,-1]
def BB : Fin 4 → V3 := ![![1,0,0],![0,1,0],![0,0,1],![-1,-1,-1]]
def km : Fin 4 → ℝ := ![410/966.1,410/966.1,410/273.132,410/5496.92154]
lemma km_pos (p) : 0 < km p := by fin_cases p <;> simp [km] <;> norm_num
lemma WW0 (a) : WW a ≠ 0 := by fin_cases a <;> simp [WW]
abbrev I12 := Fin 4 × Fin 3
def dv (i : I12) : X := ev (BB i.1) (EuclideanSpace.single i.2 1)
def VV (x : X) : ℝ := ∑ a, qq a/‖pr (WW a) x‖
@[fun_prop] lemma VVm : Measurable VV := by unfold VV; fun_prop
def La : M3 := .of fun a b => ∑ p, km p*BB p a*BB p b
lemma La_qf (k : X) : ∑ i : I12, km i.1*⟪k,dv i⟫^2 = qf La k := by
  simp only [Fintype.sum_prod_type,qf,dv]; crd; simp [La,Fin.sum_univ_four]; ring
def s3 : Equiv.Perm (Fin 3) := ⟨![1,0,2],![1,0,2],by decide,by decide⟩
def sw : X ≃ₗᵢ[ℝ] X := LinearIsometryEquiv.piLpCongrLeft 2 ℝ ℝ (s3.prodCongr (.refl _))
lemma sw_ap (x i j) : sw x (i,j) = x (![1,0,2] i,j) := rfl
lemma sw_sw (x) : sw (sw x) = x := by ext ⟨i,j⟩; /-> i j : Fin 3  ⊢ (sw (sw x)).ofLp (i, j) = x.ofLp (i, j) -/ fin_cases i <;> rfl
def s6 : Fin 6 → Fin 6 := ![1,0,2,3,5,4]
lemma pr_sw (a x) : ‖pr (WW a) (sw x)‖ = ‖pr (WW (s6 a)) x‖ := by
  rw [← sq_eq_sq₀ (norm_nonneg _) (norm_nonneg _)]; crd; fin_cases a <;> simp [sw_ap,WW,s6]; /-> ⊢ (x.ofLp (1, 0) + -x.ofLp (0, 0)) * (x.ofLp (1, 0) + -x.ofLp (0, 0)) + (x.ofLp (1, 1) + -x.ofLp (0, 1)) * (x.ofLp (1, 1) + -x.ofLp (0, 1)) + (x.ofLp (1, 2) + -x.ofLp (0, 2)) * (x.ofLp (1, 2) + -x.ofLp (0, 2)) = (x.ofLp (0, 0) + -x.ofLp (1, 0)) * (x.ofLp (0, 0) + -x.ofLp (1, 0)) + (x.ofLp (0, 1) + -x.ofLp (1, 1)) * (x.ofLp (0, 1) + -x.ofLp (1, 1)) + (x.ofLp (0, 2) + -x.ofLp (1, 2)) * (x.ofLp (0, 2) + -x.ofLp (1, 2)) -/ ring
lemma VV_sw (x) : VV (sw x) = VV x := by simp [VV,pr_sw,Fin.sum_univ_six,s6,qq]; /-> ⊢ -1 / ‖(pr (WW 1)) x‖ + -1 / ‖(pr (WW 0)) x‖ + ‖(pr (WW 2)) x‖⁻¹ + ‖(pr (WW 3)) x‖⁻¹ + -1 / ‖(pr (WW 5)) x‖ + -1 / ‖(pr (WW 4)) x‖ = -1 / ‖(pr (WW 0)) x‖ + -1 / ‖(pr (WW 1)) x‖ + ‖(pr (WW 2)) x‖⁻¹ + ‖(pr (WW 3)) x‖⁻¹ + -1 / ‖(pr (WW 4)) x‖ + -1 / ‖(pr (WW 5)) x‖ -/ ring
def sM (A : M3) : M3 := .of fun a b => A (![1,0,2] a) (![1,0,2] b)
lemma qf_sw (A x) : qf A (sw x) = qf (sM A) x := by unfold qf; crd; simp [sw_ap,sM]; ring
lemma gs_sw (A x) : gs A (sw x) = gs (sM A) x := by simp [gs,qf_sw]
def TT (f g : X → ℝ) (x : X) : ℝ := ∑ i : I12, km i.1*(dd (dv i) f x*dd (dv i) g x)
lemma dd_sm {f : X → ℝ} (h : ContDiff ℝ ∞ f) (v) : ContDiff ℝ ∞ (dd v f) := (h.fderiv_right (by simp)).clm_apply contDiff_const
structure CC (f : X → ℝ) : Prop where
  s : ContDiff ℝ ∞ f
  c : HasCompactSupport f
lemma CC.d {f} (h : CC f) (v) : CC (dd v f) := ⟨dd_sm h.s v,h.c.fderiv_apply ℝ v⟩
lemma CC.i {f w : X → ℝ} (h : CC f) (c : Continuous w) : Integrable fun x => w x*f x := (c.mul h.s.continuous).integrable_of_hasCompactSupport h.c.mul_left
lemma CC.m {f w : X → ℝ} (h : CC f) (c : ContDiff ℝ ∞ w) : CC fun x => w x*f x := ⟨c.mul h.s,h.c.mul_left⟩
lemma CC.q {f} (h : CC f) : CC fun x => f x^2 := by simpa [sq] using h.m h.s
lemma poi (a : A.PosDef) {l : ℝ} (l0 : 0 ≤ l) (h : (La-(l/2) • A⁻¹).PosSemidef) {f} (hf : CC f) (fe : ∀ x, f (-x) = f x) (f0 : ∫ x, gs A x*f x = 0) : ∃ v, 0 ≤ v ∧ HI volume (fun x => gs A x*(TT f f x-l*f x^2)) v := by
  obtain ⟨L,e⟩ := fac a.inv.posSemidef
  --> L : M3;  e : A⁻¹ = Lᵀ * L
  let v (i : Fin 3 × Fin 3) : X := mx Lᵀ (EuclideanSpace.single i 1)
  have q (k) : ∑ i, ⟪k,v i⟫^2 = qf A⁻¹ k := by
    simp only [v,← mx_tr,e,qf_f]; /-> ⊢ ∑ x, ⟪(mx L) k, EuclideanSpace.single x 1⟫ ^ 2 = ‖(mx L) k‖ ^ 2 -/ simp [EuclideanSpace.norm_sq_eq,EuclideanSpace.inner_single_right]
  have P := poincare v ((gp1 a (WW0 0) (WW0 0)).m00.1.div_const (Z0*zz A)) (by simp [gs_neg]) (fun k => by rw [gft' a,q,gs]) hf.s hf.c fe (by simp [div_mul_eq_mul_div,integral_div,f0])
  --> P : 2 * ∫ (x : X), gs A x / (Z0 * zz A) * f x ^ 2 ≤ ∑ i, ∫ (x : X), gs A x / (Z0 * zz A) * dd (v i) f x ^ 2
  simp only [div_mul_eq_mul_div,integral_div,← Finset.sum_div,← mul_div_assoc] at P
  --> P : (2 * ∫ (a : X), gs A a * f a ^ 2) / (Z0 * zz A) ≤ (∑ i, ∫ (a : X), gs A a * dd (v i) f a ^ 2) / (Z0 * zz A)
  rw [div_le_div_iff_of_pos_right (mul_pos Z0p (zzp a))] at P
  --> P : 2 * ∫ (a : X), gs A a * f a ^ 2 ≤ ∑ i, ∫ (a : X), gs A a * dd (v i) f a ^ 2
  have I {g} (h : CC g) : HI volume (fun x => gs A x*g x^2) (∫ x, gs A x*g x^2) := ⟨h.q.i (gs_c A),rfl⟩
  have I1 := HI.sum Finset.univ fun i _ => (I (hf.d (dv i))).mul (km i.1)
  --> I1 : HI volume (fun x => ∑ i, km i.1 * (gs A x * dd (dv i) f x ^ 2)) (∑ i, km i.1 * ∫ (x : X), gs A x * dd (dv i) f x ^ 2)
  have I2 := (HI.sum Finset.univ fun i _ => I (hf.d (v i))).mul (l/2)
  --> I2 : HI volume (fun x => l / 2 * ∑ i, gs A x * dd (v i) f x ^ 2) (l / 2 * ∑ i, ∫ (x : X), gs A x * dd (v i) f x ^ 2)
  refine ⟨_,?_,(I1.add ((I hf).mul (-l))).cg (fun x => by simp only [TT,mul_left_comm (km _) (gs A x),← Finset.mul_sum,sq]; ring) rfl⟩
  --> ⊢ 0 ≤ (∑ i, km i.1 * ∫ (x : X), gs A x * dd (dv i) f x ^ 2) + -l * ∫ (x : X), gs A x * f x ^ 2
  have := integral_mono I2.1 I1.1 fun x => by
    --> x : X  ⊢ l / 2 * ∑ i, gs A x * dd (v i) f x ^ 2 ≤ ∑ i, km i.1 * (gs A x * dd (dv i) f x ^ 2)
    have d (u) : dd u f x = ⟪gradient f x,u⟫ := by simp [dd,gradient]
    simp only [d,mul_left_comm _ (gs A x),← Finset.mul_sum,q,La_qf]
    --> ⊢ gs A x * (l / 2 * qf A⁻¹ (gradient f x)) ≤ gs A x * qf La (gradient f x)
    refine mul_le_mul_of_nonneg_left ?_ (gs_pos _ _).le
    --> ⊢ l / 2 * qf A⁻¹ (gradient f x) ≤ qf La (gradient f x)
    simpa only [qf,mx_sub,mx_smul,inner_sub_right,inner_smul_right,sub_nonneg] using qf0 h (gradient f x)
  --> this : ∫ (x : X), l / 2 * ∑ i, gs A x * dd (v i) f x ^ 2 ≤ ∫ (x : X), ∑ i, km i.1 * (gs A x * dd (dv i) f x ^ 2)
  rw [I1.2,I2.2] at this; /-> this : l / 2 * ∑ i, ∫ (x : X), gs A x * dd (v i) f x ^ 2 ≤ ∑ i, km i.1 * ∫ (x : X), gs A x * dd (dv i) f x ^ 2 -/ nlinarith
end

noncomputable section
open MeasureTheory Filter Topology Real Matrix
open scoped RealInnerProductSpace ContDiff
section
variable {V : Type*} [NormedAddCommGroup V] [NormedSpace ℝ V]
lemma lder {f : V → ℝ} (h : ContDiff ℝ ∞ f) (x v : V) : HasDerivAt (fun t : ℝ => f (x+t • v)) (fderiv ℝ f x v) 0 := (h.differentiable (by simp) x).hasFDerivAt.hasLineDerivAt v
end
def LD (v : X) (f : X → ℝ) (x : X) (d : ℝ) : Prop := HasDerivAt (fun t : ℝ => f (x+t • v)) d 0
namespace LD
variable {v x : X} {f g : X → ℝ} {a b : ℝ}
lemma of (h : ContDiff ℝ ∞ f) : LD v f x (dd v f x) := lder h x v
lemma eq (k : LD v f x a) (h : ContDiff ℝ ∞ f) : dd v f x = a := (lder h x v).unique k
lemma cg (k : LD v f x a) (h : a=b) : LD v f x b := h ▸ k
lemma mul (h : LD v f x a) (k : LD v g x b) : LD v (fun x => f x*g x) x (a*g x+f x*b) := by simpa [LD] using HasDerivAt.fun_mul h k
lemma cp (h : LD v f x a) {s : ℝ → ℝ} (k : HasDerivAt s b (f x)) : LD v (fun x => s (f x)) x (b*a) := k.comp_of_eq 0 h (by simp)
lemma sum {ι} (s : Finset ι) {f : ι → X → ℝ} {a : ι → ℝ} (h : ∀ i, LD v (f i) x (a i)) : LD v (fun x => ∑ i ∈ s, f i x) x (∑ i ∈ s, a i) := HasDerivAt.fun_sum fun i _ => h i
variable {E : Type*} [NormedAddCommGroup E] [InnerProductSpace ℝ E]
lemma ln (L : X →L[ℝ] E) : HasDerivAt (fun t : ℝ => L (x+t • v)) (L v) 0 := L.hasFDerivAt.hasLineDerivAt v
lemma inn (L M : X →L[ℝ] E) : LD v (fun x => ⟪L x,M x⟫) x (⟪L x,M v⟫+⟪L v,M x⟫) := ((ln L).inner ℝ (ln M)).congr_deriv (by simp)
lemma in1 (L : X →L[ℝ] E) (w : E) : LD v (fun x => ⟪L x,w⟫) x ⟪L v,w⟫ := ((ln L).inner ℝ (hasDerivAt_const _ w)).congr_deriv (by simp)
end LD
def QI (E : ℝ) (f : X → ℝ) (x : X) : ℝ := TT f f x+(VV x-E)*f x^2
lemma gV {A : M3} (h : A.PosDef) : Integrable fun x => VV x*gs A x :=
  ((HI.sum Finset.univ fun a _ => (gp1 h (WW0 a) (WW0 a)).m10.mul (qq a)).cg (fun x => by simp only [VV,Finset.sum_mul]; congr 1; ext; ring) rfl).1
lemma icc {Y} [TopologicalSpace Y] [MeasurableSpace Y] [OpensMeasurableSpace Y] {μ : Measure Y} {w g f : Y → ℝ} (i : Integrable (fun x => w x*g x) μ) (c : Continuous g) (p : ∀ x, 0 < g x) (d : Continuous f) (s : HasCompactSupport f) : Integrable (fun x => w x*f x) μ := by
  have k : Continuous fun x => (g x)⁻¹*f x := (c.inv₀ fun x => (p x).ne').mul d
  obtain ⟨C,h⟩ := k.bounded_above_of_compact_support s.mul_left
  --> C : ℝ;  h : ∀ (x : Y), ‖(g x)⁻¹ * f x‖ ≤ C
  refine (i.bdd_mul k.aestronglyMeasurable (ae_of_all _ h)).congr (ae_of_all _ fun x => ?_)
  --> x : Y  ⊢ (fun x => (g x)⁻¹ * f x * (w x * g x)) x = (fun x => w x * f x) x
  have := p x; dsimp only; /-> this : 0 < g x  ⊢ (g x)⁻¹ * f x * (w x * g x) = w x * f x -/ field_simp
lemma CC.v {f} (h : CC f) : Integrable fun x => VV x*f x := icc (gV PosDef.one) (gs_c 1) (gs_pos 1) h.s.continuous h.c
lemma CC.r {f} (h : CC f) (a) : Integrable fun x => ‖pr (WW a) x‖⁻¹*f x := icc (by simpa only [div_eq_inv_mul] using (gp1 PosDef.one (WW0 a) (WW0 a)).m10.1) (gs_c 1) (gs_pos 1) h.s.continuous h.c
lemma CC.j {f} (h : CC f) : Integrable f := h.s.continuous.integrable_of_hasCompactSupport h.c
lemma CC.t {f} (h : CC f) : Integrable (TT f f) := integrable_finset_sum _ fun i _ => ((h.d _).m (h.d _).s).j.const_mul _
lemma CC.z {f} (h : CC f) (v) : HI volume (dd v f) 0 := by
  refine ⟨(h.d v).j,?_⟩
  --> ⊢ ∫ (x : X), dd v f x = 0
  have := integral_mul_fderiv_eq_neg_fderiv_mul_of_integrable (μ := volume) (f := fun _ : X => (1:ℝ)) (g := f) (v := v) (by simp) ((h.d v).j.const_mul 1) (h.j.const_mul 1) (by simp) (fun x _ => h.s.differentiable (by simp) x)
  --> this : ∫ (x : X), 1 * (fderiv ℝ f x) v = -∫ (x : X), (fderiv ℝ (fun x => 1) x) v * f x
  simpa [dd] using this
lemma cutoff {f : X → ℝ} {E : ℝ} (s : ContDiff ℝ ∞ f) (fs : ∀ x, f (sw x) = f x) (i0 : Integrable fun x => f x^2) (i1 : Integrable (TT f f)) (i2 : Integrable fun x => (VV x-E)*f x^2) (n : ∫ x, QI E f x < 0) : ∃ g, CC g ∧ (∀ x, g (sw x) = g x) ∧ ∫ x, QI E g x < 0 := by
  obtain ⟨c,hc,cs,c0⟩ : ∃ c, CC c ∧ (∀ x, c (sw x) = c x) ∧ c 0 = 1 := by
    let b : ContDiffBump (0:X) := default
    exact ⟨fun x => b (sw x)*b x,CC.m ⟨b.contDiff,b.hasCompactSupport⟩ (b.contDiff.comp sw.contDiff),by simp [sw_sw,mul_comm],by simp [b.one_of_mem_closedBall (Metric.mem_closedBall_self b.rIn_pos.le)]⟩
  have sc := hc.s; have cc := sc.continuous; have cf := s.continuous
  --> sc : ContDiff ℝ ∞ c;  cc : Continuous c;  cf : Continuous f
  have cd (v) := (hc.d v).s.continuous
  --> cd : ∀ (v : X), Continuous (dd v c)
  have ce (v) := (dd_sm s v).continuous
  --> ce : ∀ (v : X), Continuous (dd v f)
  obtain ⟨C,hC⟩ := cc.bounded_above_of_compact_support hc.c
  --> C : ℝ;  hC : ∀ (x : X), ‖c x‖ ≤ C
  choose D hD using fun v => (cd v).bounded_above_of_compact_support (hc.d v).c
  --> D : X → ℝ;  hD : ∀ (v x : X), ‖dd v c x‖ ≤ D v
  have d (t : ℝ) (v x) : dd v (fun x => c (t • x)*f x) x = t*dd v c (t • x)*f x+c (t • x)*dd v f x := by
    rw [((LD.of (f := fun x => c (t • x)) (by fun_prop)).mul (.of s)).eq (by fun_prop)]
    --> ⊢ dd v (fun x => c (t • x)) x * f x + c (t • x) * dd v f x = t * dd v c (t • x) * f x + c (t • x) * dd v f x
    simp [dd,fderiv_comp_smul]
  have K : ContinuousAt (fun t : ℝ => ∫ x, QI E (fun x => c (t • x)*f x) x) 0 := by
    simp only [QI,TT,d]
    --> ⊢ ContinuousAt (fun t => ∫ (x : X), ∑ x_1, km x_1.1 * ((t * dd (dv x_1) c (t • x) * f x + c (t • x) * dd (dv x_1) f x) * (t * dd (dv x_1) c (t • x) * f x + c (t • x) * dd (dv x_1) f x)) + (VV x - E) * (c (t • x) * f x) ^ 2) 0
    refine continuousAt_of_dominated (.of_forall fun t => Measurable.aestronglyMeasurable (by fun_prop)) ?_ (((i0.const_mul (∑ i : I12, km i.1*2*D (dv i)^2)).add (i1.const_mul (2*C^2))).add (i2.norm.const_mul (C^2))) (ae_of_all _ fun x => Continuous.continuousAt (by fun_prop))
    --> ⊢ ∀ᶠ (x : ℝ) in 𝓝 0, ∀ᵐ (a : X), ‖∑ x_1, km x_1.1 * ((x * dd (dv x_1) c (x • a) * f a + c (x • a) * dd (dv x_1) f a) * (x * dd (dv x_1) c (x • a) * f a + c (x • a) * dd (dv x_1) f a)) + (VV a - E) * (c (x • a) * f a) ^ 2‖ ≤ (((fun x => (∑ i, km i.1 * 2 * D (dv i) ^ 2) * f x ^ 2) + fun x => 2 * C ^ 2 * TT f f x) + fun x => C ^ 2 * ‖(VV x - E) * f x ^ 2‖) a
    filter_upwards [Icc_mem_nhds (by norm_num : (-1:ℝ)<0) one_pos] with t ht
    --> t : ℝ;  ht : t ∈ Set.Icc (-1) 1
    --> ⊢ ∀ᵐ (a : X), ‖∑ x, km x.1 * ((t * dd (dv x) c (t • a) * f a + c (t • a) * dd (dv x) f a) * (t * dd (dv x) c (t • a) * f a + c (t • a) * dd (dv x) f a)) + (VV a - E) * (c (t • a) * f a) ^ 2‖ ≤ …
    refine ae_of_all _ fun x => ?_
    --> x : X
    --> ⊢ ‖∑ x_1, km x_1.1 * ((t * dd (dv x_1) c (t • x) * f x + c (t • x) * dd (dv x_1) f x) * (t * dd (dv x_1) c (t • x) * f x + c (t • x) * dd (dv x_1) f x)) + (VV x - E) * (c (t • x) * f x) ^ 2‖ ≤ … x
    have h1 : c (t • x)^2 ≤ C^2 := sq_le_sq.2 ((hC _).trans (le_abs_self _))
    refine norm_add_le_of_le ?_ ?_
    --> ⊢ ‖∑ x_1, km x_1.1 * ((t * dd (dv x_1) c (t • x) * f x + c (t • x) * dd (dv x_1) f x) * (t * dd (dv x_1) c (t • x) * f x + c (t • x) * dd (dv x_1) f x))‖ ≤ ((fun x => (∑ i, km i.1 * 2 * D (dv i) ^ 2) * f x ^ 2) + fun x => 2 * C ^ 2 * TT f f x) x
    · simp only [Pi.add_apply,TT,Finset.sum_mul,Finset.mul_sum,← Finset.sum_add_distrib]
      --> ⊢ … ≤ ∑ x_1, (km x_1.1 * 2 * D (dv x_1) ^ 2 * f x ^ 2 + 2 * C ^ 2 * (km x_1.1 * (dd (dv x_1) f x * dd (dv x_1) f x)))
      refine norm_sum_le_of_le _ fun i _ => ?_
      --> i : I12;  x✝ : i ∈ Finset.univ
      --> ⊢ ‖km i.1 * ((t * dd (dv i) c (t • x) * f x + c (t • x) * dd (dv i) f x) * (t * dd (dv i) c (t • x) * f x + c (t • x) * dd (dv i) f x))‖ ≤ km i.1 * 2 * D (dv i) ^ 2 * f x ^ 2 + 2 * C ^ 2 * (km i.1 * (dd (dv i) f x * dd (dv i) f x))
      have k := (km_pos i.1).le
      --> k : 0 ≤ km i.1
      have h2 : dd (dv i) c (t • x)^2 ≤ D (dv i)^2 := sq_le_sq.2 ((hD _ _).trans (le_abs_self _))
      have h3 : t^2 ≤ 1 := by nlinarith [ht.1,ht.2]
      rw [norm_of_nonneg (mul_nonneg k (mul_self_nonneg _))]
      --> ⊢ km i.1 * ((t * dd (dv i) c (t • x) * f x + c (t • x) * dd (dv i) f x) * (t * dd (dv i) c (t • x) * f x + c (t • x) * dd (dv i) f x)) ≤ km i.1 * 2 * D (dv i) ^ 2 * f x ^ 2 + 2 * C ^ 2 * (km i.1 * (dd (dv i) f x * dd (dv i) f x))
      linear_combination km i.1*(2*f x^2*h2+2*(f x*dd (dv i) c (t • x))^2*h3+2*dd (dv i) f x^2*h1+sq_nonneg (t*dd (dv i) c (t • x)*f x-c (t • x)*dd (dv i) f x))
    --> ⊢ ‖(VV x - E) * (c (t • x) * f x) ^ 2‖ ≤ (fun x => C ^ 2 * ‖(VV x - E) * f x ^ 2‖) x
    · rw [mul_pow,mul_left_comm,norm_mul,norm_of_nonneg (sq_nonneg _)]; /-> ⊢ c (t • x) ^ 2 * ‖(VV x - E) * f x ^ 2‖ ≤ (fun x => C ^ 2 * ‖(VV x - E) * f x ^ 2‖) x -/ exact mul_le_mul_of_nonneg_right h1 (norm_nonneg _)
  obtain ⟨t,t0,ht⟩ := (K.eventually (gt_mem_nhds (a := 0) (by simpa [c0] using n))).exists_gt
  --> t : ℝ;  t0 : 0 < t;  ht : ∫ (x : X), QI E (fun x => c (t • x) * f x) x < 0
  exact ⟨fun x => c (t • x)*f x,⟨by fun_prop,(hc.c.comp_smul t0.ne').mul_right⟩,fun x => by dsimp only; rw [fs,← map_smul,cs],ht⟩
variable {A B : M3}
lemma gs_ld (h : A.PosDef) (v x) : LD v (gs A) x (-gs A x*⟪x,mx A v⟫) :=
  ((LD.inn (.id ℝ X) (mx A)).cp ((hasDerivAt_neg' _).div_const 2).exp).cg (by simp only [ContinuousLinearMap.id_apply,mx_sy (pdt h) v x,gs,qf]; /-> ⊢ rexp (-⟪x, (mx A) x⟫ / 2) * (-1 / 2) * (⟪x, (mx A) v⟫ + ⟪x, (mx A) v⟫) = -rexp (-⟪x, (mx A) x⟫ / 2) * ⟪x, (mx A) v⟫ -/ ring)
def eM (A B S : M3) (E : ℝ) : ℝ := 3*∑ p, km p*bf S (A*ᵥBB p) (B*ᵥBB p)+(∑ a, qq a*kp/√(bf S (WW a) (WW a))-E)
lemma g2 (h : A.PosDef) (u v) : HI volume (fun x => gs A x*⟪pr u x,pr v x⟫) (3*(Z0*zz A)*bf A⁻¹ u v) := by
  have k (u) : HI volume (fun x => gs A x*‖pr u x‖^2) (3*(Z0*zz A)*bf A⁻¹ u u) := by
    by_cases e : u=0
    --> e : u = 0
    · crd; simp [e,HI]
    --> e : ¬u = 0
    · exact (gp1 h e e).m20
  have s (i j) : A⁻¹ j i = A⁻¹ i j := congr_fun₂ (pdt h.inv) i j
  refine (((k (u+v)).mul (1/4)).add ((k (u-v)).mul (-1/4))).cg (fun x => ?_) ?_ <;> crd <;> simp only [Pi.add_apply,Pi.sub_apply,s 0 1,s 0 2,s 1 2] <;> ring
lemma ecg {E : ℝ} (s : Finset ℕ) (A : ℕ → M3) (c : ℕ → ℝ) (h : ∀ i ∈ s, (A i).PosDef) (fs : ∀ x, ∑ i ∈ s, c i*gs (A i) (sw x) = ∑ i ∈ s, c i*gs (A i) x)
    (n : ∑ i ∈ s, ∑ j ∈ s, c i*c j*(zz (A i+A j)*eM (A i) (A j) (A i+A j)⁻¹ E) < 0) : ∃ g, CC g ∧ (∀ x, g (sw x) = g x) ∧ ∫ x, QI E g x < 0 := by
  let f x := ∑ i ∈ s, c i*gs (A i) x
  have sm : ContDiff ℝ ∞ f := by fun_prop
  have d (v x) : dd v f x = ∑ i ∈ s, c i*(-gs (A i) x*⟪x,mx (A i) v⟫) := LD.eq (f := f) (HasDerivAt.fun_sum fun i hi => HasDerivAt.const_mul _ (gs_ld (h i hi) v x)) sm
  have G {i j} (hi : i ∈ s) (hj : j ∈ s) (a) := gp1 ((h i hi).add (h j hj)) (WW0 a) (WW0 a)
  --> G : ∀ {i j : ℕ}, i ∈ s → j ∈ s → ∀ (a : Fin 6), GP volume (gs (A i + A j)) (⇑(pr (WW a))) (⇑(pr (WW a))) (Z0 * zz (A i + A j)) (bf (A i + A j)⁻¹ (WW a) (WW a)) (bf (A i + A j)⁻¹ (WW a) (WW a)) (bf (A i + A j)⁻¹ (WW a) (WW a))
  have q (x) : f x^2 = ∑ i ∈ s, ∑ j ∈ s, c i*c j*gs (A i+A j) x := by
    simp only [f,sq,Finset.sum_mul_sum,gs_add]; congr! 2; /-> x✝¹ : ℕ;  a✝¹ : x✝¹ ∈ s;  x✝ : ℕ;  a✝ : x✝ ∈ s  ⊢ c x✝¹ * gs (A x✝¹) x * (c x✝ * gs (A x✝) x) = c x✝¹ * c x✝ * (gs (A x✝¹) x * gs (A x✝) x) -/ ring
  have I0 := (HI.sum s fun i hi => HI.sum s fun j hj => (G hi hj 0).m00.mul (c i*c j)).cg (fun x => (q x).symm) rfl
  --> I0 : HI volume (fun x => f x ^ 2) (∑ i ∈ s, ∑ i_1 ∈ s, c i * c i_1 * (Z0 * zz (A i + A i_1)))
  have I2 := (HI.sum s fun i hi => HI.sum s fun j hj => ((HI.sum Finset.univ fun a _ => (G hi hj a).m10.mul (qq a)).add ((G hi hj 0).m00.mul (-E))).mul (c i*c j)).cg (g := fun x => (VV x-E)*f x^2) (fun x => by
    --> x : X
    --> ⊢ ∑ i ∈ s, ∑ i_1 ∈ s, c i * c i_1 * (∑ i_2, qq i_2 * (gs (A i + A i_1) x / ‖(pr (WW i_2)) x‖) + -E * gs (A i + A i_1) x) = (VV x - E) * f x ^ 2
    simp only [q,VV,Fin.sum_univ_six,Finset.mul_sum]; congr! 2; ring) rfl
  --> I2 : HI volume (fun x => (VV x - E) * f x ^ 2) (∑ i ∈ s, ∑ i_1 ∈ s, c i * c i_1 * (∑ i_2, qq i_2 * (kp * (Z0 * zz (A i + A i_1)) / √(bf (A i + A i_1)⁻¹ (WW i_2) (WW i_2))) + -E * (Z0 * zz (A i + A i_1))))
  have I1 := (HI.sum s fun i hi => HI.sum s fun j hj => (HI.sum Finset.univ fun p _ => (g2 ((h i hi).add (h j hj)) (A i*ᵥBB p) (A j*ᵥBB p)).mul (km p)).mul (c i*c j)).cg (g := TT f f) (fun x => by
    --> x : X
    --> ⊢ ∑ i ∈ s, ∑ i_1 ∈ s, c i * c i_1 * ∑ i_2, km i_2 * (gs (A i + A i_1) x * ⟪(pr (A i *ᵥ BB i_2)) x, (pr (A i_1 *ᵥ BB i_2)) x⟫) = TT f f x
    simp only [TT,d,Finset.sum_mul_sum]; simp only [Finset.mul_sum]
    --> ⊢ ∑ x_1 ∈ s, ∑ x_2 ∈ s, ∑ i, c x_1 * c x_2 * (km i * (gs (A x_1 + A x_2) x * ⟪(pr (A x_1 *ᵥ BB i)) x, (pr (A x_2 *ᵥ BB i)) x⟫)) = ∑ x_1, ∑ x_2 ∈ s, ∑ i ∈ s, km x_1.1 * (c x_2 * (-gs (A x_2) x * ⟪x, (mx (A x_2)) (dv x_1)⟫) * (c i * (-gs (A i) x * ⟪x, (mx (A i)) (dv x_1)⟫)))
    symm; rw [Finset.sum_comm]; refine Finset.sum_congr rfl fun i _ => ?_
    --> i : ℕ;  x✝ : i ∈ s
    --> ⊢ ∑ x_1, ∑ i_1 ∈ s, km x_1.1 * (c i * … * (c i_1 * (-gs (A i_1) x * ⟪x, (mx (A i_1)) (dv x_1)⟫))) = ∑ x_1 ∈ s, ∑ i_1, c i * c x_1 * (km i_1 * (gs (A i + A x_1) x * ⟪(pr (A i *ᵥ BB i_1)) x, (pr (A x_1 *ᵥ BB i_1)) x⟫))
    rw [Finset.sum_comm]; refine Finset.sum_congr rfl fun j _ => ?_
    --> j : ℕ;  x✝ : j ∈ s
    --> ⊢ ∑ x_1, km x_1.1 * (… * (c j * (-gs (A j) x * ⟪x, (mx (A j)) (dv x_1)⟫))) = ∑ i_1, c i * c j * (km i_1 * (gs (A i + A j) x * ⟪(pr (A i *ᵥ BB i_1)) x, (pr (A j *ᵥ BB i_1)) x⟫))
    rw [Fintype.sum_prod_type]; refine Finset.sum_congr rfl fun p _ => ?_
    --> p : Fin 4;  x✝ : p ∈ Finset.univ
    --> ⊢ ∑ y, km (p, y).1 * (c i * (-gs (A i) x * ⟪x, (mx (A i)) (dv (p, y))⟫) * (c j * (-gs (A j) x * ⟪x, (mx (A j)) (dv (p, y))⟫))) = c i * c j * (km p * (gs (A i + A j) x * ⟪(pr (A i *ᵥ BB p)) x, (pr (A j *ᵥ BB p)) x⟫))
    have e (A k) : ⟪x,mx A (dv (p,k))⟫ = ⟪pr (A*ᵥBB p) x,EuclideanSpace.single k 1⟫ := by
      unfold dv; crd; simp only [mulVec,dotProduct,Fin.sum_univ_three]; ring
    simp only [e]; simp [inR,Fin.sum_univ_three,gs_add]; ring) rfl
  --> I1 : HI volume (TT f f) (∑ i ∈ s, ∑ i_1 ∈ s, c i * c i_1 * ∑ i_2, km i_2 * (3 * (Z0 * zz (A i + A i_1)) * bf (A i + A i_1)⁻¹ (A i *ᵥ BB i_2) (A i_1 *ᵥ BB i_2)))
  refine cutoff sm fs I0.1 I1.1 I2.1 (lt_of_eq_of_lt ((I1.add I2).2.trans ?_) (mul_neg_of_pos_of_neg Z0p n))
  --> ⊢ ∑ i ∈ s, ∑ i_1 ∈ s, c i * c i_1 * ∑ i_2, km i_2 * (3 * (Z0 * zz (A i + A i_1)) * bf (A i + A i_1)⁻¹ (A i *ᵥ BB i_2) (A i_1 *ᵥ BB i_2)) + ∑ i ∈ s, ∑ i_1 ∈ s, c i * c i_1 * (∑ i_2, qq i_2 * (kp * (Z0 * zz (A i + A i_1)) / √(bf (A i + A i_1)⁻¹ (WW i_2) (WW i_2))) + -E * (Z0 * zz (A i + A i_1))) = Z0 * ∑ i ∈ s, ∑ j ∈ s, c i * c j * (zz (A i + A j) * eM (A i) (A j) (A i + A j)⁻¹ E)
  simp only [eM,Fin.sum_univ_six,Fin.sum_univ_four]; simp only [Finset.mul_sum,← Finset.sum_add_distrib]; congr! 2; /-> x✝¹ : ℕ;  a✝¹ : x✝¹ ∈ s;  x✝ : ℕ;  a✝ : x✝ ∈ s  ⊢ (long) -/ ring
end

noncomputable section
open MeasureTheory Filter Topology Real
open scoped RealInnerProductSpace ContDiff
abbrev YY := Fin 4 → Space
def ms : Fin 4 → ℝ := ![273.132, 966.1, 966.1, 5496.92154]
def DD (i : Fin 4) (j : Fin 3) : ℝ := (![![0,0,1],![1,0,0],![0,1,0],![0,0,0]] i j-![966.1,966.1,273.132] j/7702.25354)/820
def Ph0 : (R3 × X) →ₗ[ℝ] YY := LinearMap.pi fun i => LinearMap.fst ℝ R3 X+(pr (DD i)).toLinearMap.comp (LinearMap.snd ℝ R3 X)
lemma Ph0_ap (p i) : Ph0 p i = p.1+pr (DD i) p.2 := rfl
lemma Ph0_s : Function.Surjective Ph0 := fun y => by
  --> ⊢ ∃ a, Ph0 a = y
  refine ⟨(WithLp.toLp 2 fun k => ∑ i, ms i*y i k/7702.25354,WithLp.toLp 2 fun p => 820*(y (![1,2,0] p.1) p.2-y 3 p.2)),?_⟩
  --> ⊢ Ph0 (WithLp.toLp 2 fun k => ∑ i, ms i * (y i).ofLp k / 7702.25354, WithLp.toLp 2 fun p => 820 * ((y (![1, 2, 0] p.1)).ofLp p.2 - (y 3).ofLp p.2)) = y
  ext i k; rw [Ph0_ap]; crd; /-> i : Fin 4;  k : Fin 3  ⊢ ∑ x, ms x * (y x).ofLp k / 7702.25354 + (DD i 0 * (820 * ((y (![1, 2, 0] 0)).ofLp k - (y 3).ofLp k)) + DD i 1 * (820 * ((y (![1, 2, 0] 1)).ofLp k - (y 3).ofLp k)) + DD i 2 * (820 * ((y (![1, 2, 0] 2)).ofLp k - (y 3).ofLp k))) = (y i).ofLp k -/ fin_cases i <;> simp [DD,ms,Fin.sum_univ_four] <;> ring
def Ph : (R3 × X) ≃L[ℝ] YY := (LinearEquiv.ofBijective Ph0 ⟨(LinearMap.injective_iff_surjective_of_finrank_eq_finrank (by simp [Module.finrank_pi_fintype])).2 Ph0_s,Ph0_s⟩).toContinuousLinearEquiv
lemma Ph_ap (p i) : Ph p i = p.1+pr (DD i) p.2 := rfl
lemma Ph_int : ∃ k : ℝ, 0<k ∧ ∀ F : YY → ℝ, ∫ p, F (Ph p) ∂(volume.prod volume) = k*∫ y, F y := by
  have := Ph.isAddHaarMeasure_map ((volume : Measure R3).prod (volume : Measure X))
  --> this : (Measure.map (⇑Ph) (volume.prod volume)).IsAddHaarMeasure
  have e := Measure.isAddLeftInvariant_eq_smul (Measure.map Ph (volume.prod volume)) volume
  --> e : Measure.map (⇑Ph) (volume.prod volume) = (Measure.map (⇑Ph) (volume.prod volume)).addHaarScalarFactor volume • volume
  have p := Measure.addHaarScalarFactor_pos_of_isAddHaarMeasure (Measure.map Ph (volume.prod volume)) volume
  --> p : 0 < (Measure.map (⇑Ph) (volume.prod volume)).addHaarScalarFactor volume
  generalize Measure.addHaarScalarFactor (Measure.map Ph (volume.prod volume)) volume = k at e p
  --> k : NNReal;  e : Measure.map (⇑Ph) (volume.prod volume) = k • volume;  p : 0 < k
  refine ⟨k,p,fun F => (Ph.toHomeomorph.measurableEmbedding.integral_map F).symm.trans ?_⟩
  --> F : YY → ℝ
  --> ⊢ ∫ (y : YY), F y ∂Measure.map (⇑Ph.toHomeomorph) (volume.prod volume) = ↑k * ∫ (y : YY), F y
  erw [e]; rw [integral_smul_nnreal_measure]; /-> ⊢ k • ∫ (x : YY), F x ∂volume = ↑k * ∫ (y : YY), F y -/ rfl
lemma Ph_sw (c x) : Ph (c,x) ∘ Equiv.swap 1 2 = Ph (c,sw x) := by
  ext i k; simp only [Function.comp,Ph_ap]; crd; /-> i : Fin 4;  k : Fin 3  ⊢ c.ofLp k + (DD ((Equiv.swap 1 2) i) 0 * x.ofLp (0, k) + DD ((Equiv.swap 1 2) i) 1 * x.ofLp (1, k) + DD ((Equiv.swap 1 2) i) 2 * x.ofLp (2, k)) = c.ofLp k + (DD i 0 * (sw x).ofLp (0, k) + DD i 1 * (sw x).ofLp (1, k) + DD i 2 * (sw x).ofLp (2, k)) -/ fin_cases i <;> simp [DD,sw_ap,Equiv.swap_apply_def] <;> ring
lemma Ph_pot (p) : particles.potential (Ph p) = 820*VV p.2 := by
  have k (i j a) (s : ℝ) (hs : |s|=1) (h : ∀ l, DD i l = DD j l+s/820*WW a l) : ‖Ph p i-Ph p j‖ = 1/820*‖pr (WW a) p.2‖ := by
    rw [show Ph p i-Ph p j = (s/820) • pr (WW a) p.2 by ext; simp only [Ph_ap]; crd; simp only [h]; ring]; /-> ⊢ ‖(s / 820) • (pr (WW a)) p.2‖ = 1 / 820 * ‖(pr (WW a)) p.2‖ -/ simp [norm_smul,hs]
  have e (i : Fin 4) : Finset.Iio i = Finset.univ.filter (· < i) := by ext; /-> ⊢ a✝ ∈ Finset.Iio i ↔ a✝ ∈ {x | x < i} -/ simp
  simp only [particles,moving,nuclearRepulsion,e,Finset.sum_filter,Fin.sum_univ_four,VV,Fin.sum_univ_six]
  rw [k 1 0 4 1,k 2 0 5 1,k 2 1 3 (-1),k 3 0 2 (-1),k 3 1 0 (-1),k 3 2 1 (-1)]
  · simp [qq]; /-> ⊢ -1 / (820⁻¹ * ‖(pr (WW 4)) p.2‖) + (-1 / (820⁻¹ * ‖(pr (WW 5)) p.2‖) + ‖(pr (WW 3)) p.2‖⁻¹ * 820) + (‖(pr (WW 2)) p.2‖⁻¹ * 820 + -1 / (820⁻¹ * ‖(pr (WW 0)) p.2‖) + -1 / (820⁻¹ * ‖(pr (WW 1)) p.2‖)) = 820 * (-1 / ‖(pr (WW 0)) p.2‖ + -1 / ‖(pr (WW 1)) p.2‖ + ‖(pr (WW 2)) p.2‖⁻¹ + ‖(pr (WW 3)) p.2‖⁻¹ + -1 / ‖(pr (WW 4)) p.2‖ + -1 / ‖(pr (WW 5)) p.2‖) -/ ring
  --> ⊢ |(-1)| = 1
  all_goals first | (intro l; fin_cases l <;> simp [DD,WW] <;> ring) | simp
def e3 (k : Fin 3) : R3 := EuclideanSpace.single k 1
lemma Ph_en {ψ : YY → ℝ} (s : ContDiff ℝ ∞ ψ) (E c x) : kinetic particles.mass ψ (Ph (c,x))+particles.potential (Ph (c,x))*ψ (Ph (c,x))^2-820*E*ψ (Ph (c,x))^2 = 820*QI E (fun x => ψ (Ph (c,x))) x+(∑ k, dd (e3 k) (fun c => ψ (Ph (c,x))) c^2)/15404.50708 := by
  have D := (s.differentiable (by simp) (Ph (c,x))).hasFDerivAt.comp (c,x) Ph.hasFDerivAt
  --> D : HasFDerivAt (ψ ∘ ⇑Ph) (fderiv ℝ ψ (Ph (c, x)) ∘SL ↑Ph) (c, x)
  have l (w : Fin 4 → ℝ) (k) (y : YY) (h : ∀ i, y i = w i • e3 k) : fderiv ℝ ψ (Ph (c,x)) y = ∑ i, w i*fderiv ℝ ψ (Ph (c,x)) (Pi.single i (EuclideanSpace.single k 1)) := by
    rw [← Finset.univ_sum_single y]; simp only [map_sum,h,Pi.single_smul,map_smul]; /-> ⊢ ∑ x_1, w x_1 • (fderiv ℝ ψ (Ph (c, x))) (Pi.single x_1 (e3 k)) = … -/ rfl
  have a (i) := (DFunLike.congr_fun (D.comp x (hasFDerivAt_prodMk_right c x)).fderiv (dv i)).trans (l (fun j => ∑ m, DD j m*BB i.1 m) i.2 (Ph (0,dv i)) fun j => by ext; simp only [Ph_ap,dv,e3,zero_add]; crd; /-> i : I12;  j : Fin 4;  i✝ : Fin 3  ⊢ DD j 0 * (BB i.1 0 * (EuclideanSpace.single i.2 1).ofLp i✝) + DD j 1 * (BB i.1 1 * (EuclideanSpace.single i.2 1).ofLp i✝) + DD j 2 * (BB i.1 2 * (EuclideanSpace.single i.2 1).ofLp i✝) = (DD j 0 * BB i.1 0 + DD j 1 * BB i.1 1 + DD j 2 * BB i.1 2) * (EuclideanSpace.single i.2 1).ofLp i✝ -/ ring)
  --> a : ∀ (i : I12), (fderiv ℝ ((ψ ∘ ⇑Ph) ∘ Prod.mk c) x) (dv i) = ∑ i_1, (∑ m, DD i_1 m * BB i.1 m) * (fderiv ℝ ψ (Ph (c, x))) (Pi.single i_1 (EuclideanSpace.single i.2 1))
  have b (k) := (DFunLike.congr_fun (D.comp c (hasFDerivAt_prodMk_left (𝕜 := ℝ) c x)).fderiv (e3 k)).trans (l 1 k (Ph (e3 k,0)) fun j => by simp [Ph_ap])
  --> b : ∀ (k : Fin 3), (fderiv ℝ ((ψ ∘ ⇑Ph) ∘ fun e => (e, x)) c) (e3 k) = ∑ i, 1 i * (fderiv ℝ ψ (Ph (c, x))) (Pi.single i (EuclideanSpace.single k 1))
  simp only [Function.comp_def] at a b
  --> a : ∀ (i : I12), (fderiv ℝ (fun x => ψ (Ph (c, x))) x) (dv i) = …
  --> b : ∀ (k : Fin 3), (fderiv ℝ (fun x_1 => ψ (Ph (x_1, x))) c) (e3 k) = …
  simp only [QI,TT,dd,a,b,Ph_pot,kinetic,Fintype.sum_prod_type,Fin.sum_univ_three,Fin.sum_univ_four]
  simp [particles,moving,km,DD,BB]; ring
def EI (E : ℝ) (ψ : YY → ℝ) (y : YY) : ℝ := kinetic particles.mass ψ y+particles.potential y*ψ y^2-820*E*ψ y^2
lemma csq {Y} [TopologicalSpace Y] {f : Y → ℝ} (h : HasCompactSupport f) : HasCompactSupport fun x => f x^2 := h.comp_left (g := fun t : ℝ => t^2) (by simp)
lemma EI_int {ψ : YY → ℝ} (s : ContDiff ℝ ∞ ψ) (c : HasCompactSupport ψ) (E) {k : ℝ} (hk : ∀ F : YY → ℝ, ∫ p, F (Ph p) ∂(volume.prod volume) = k*∫ y, F y) : HI (volume.prod volume) (fun p => EI E ψ (Ph p)) (k*(particles.energy ψ-820*E*∫ y, ψ y^2)) := by
  have cc := s.continuous
  --> cc : Continuous ψ
  have c1 : Continuous fun p => ψ (Ph p)^2 := by fun_prop
  have c2 : HasCompactSupport fun p => ψ (Ph p)^2 := (csq c).comp_homeomorph Ph.toHomeomorph
  have i0 := c1.integrable_of_hasCompactSupport (μ := volume.prod volume) c2
  --> i0 : Integrable (fun p => ψ (Ph p) ^ 2) (volume.prod volume)
  have g : Integrable fun c : R3 => exp (-1*‖c‖^2) := Integrable.of_integral_ne_zero (by rw [GaussianFourier.integral_rexp_neg_mul_sq_norm one_pos]; /-> ⊢ (π / 1) ^ (↑(Module.finrank ℝ R3) / 2) ≠ 0 -/ positivity)
  have i1 : Integrable (fun p => particles.potential (Ph p)*ψ (Ph p)^2) (volume.prod volume) :=
    icc (g := fun p : R3 × X => exp (-1*‖p.1‖^2)*gs 1 p.2) (((g.mul_prod (gV Matrix.PosDef.one)).const_mul 820).congr (ae_of_all _ fun p => by simp only [Ph_pot]; ring)) (by fun_prop) (fun p => mul_pos (exp_pos _) (gs_pos _ _)) c1 c2
  have i2 : Integrable (fun p => kinetic particles.mass ψ (Ph p)) (volume.prod volume) := by
    have := s.continuous_fderiv (by simp)
    --> this : Continuous (fderiv ℝ ψ)
    exact integrable_finset_sum _ fun i _ => integrable_finset_sum _ fun j _ => (Continuous.integrable_of_hasCompactSupport (f := fun p => fderiv ℝ ψ (Ph p) _^2) (by fun_prop) ((csq (c.fderiv_apply ℝ _)).comp_homeomorph Ph.toHomeomorph)).div_const _
  exact (HI.add ⟨i2.add i1,hk fun y => kinetic particles.mass ψ y+particles.potential y*ψ y^2⟩ (HI.mul ⟨i0,hk fun y => ψ y^2⟩ (-820*E))).cg (fun p => by simp only [EI,Pi.add_apply]; ring) (by unfold Particles.energy; /-> ⊢ (k * ∫ (y : YY), kinetic particles.mass ψ y + particles.potential y * ψ y ^ 2) + -820 * E * (k * ∫ (y : YY), ψ y ^ 2) = k * ((∫ (x : Fin 4 → Space), kinetic particles.mass ψ x + particles.potential x * ψ x ^ 2) - 820 * E * ∫ (y : YY), ψ y ^ 2) -/ ring)
lemma com_lo {E} (h : ∀ g, CC g → 0 ≤ ∫ x, QI E g x) {ψ} (s : particles.IsState ψ) : 820*E ≤ particles.energy ψ := by
  obtain ⟨k,k0,hk⟩ := Ph_int
  --> k : ℝ;  k0 : 0 < k
  --> hk : ∀ (F : YY → ℝ), ∫ (p : R3 × X), F (Ph p) ∂volume.prod volume = k * ∫ (y : YY), F y
  have ⟨i,e⟩ := EI_int s.1 s.2.1 E hk
  --> i : Integrable (fun p => EI E ψ (Ph p)) (volume.prod volume)
  --> e : ∫ (x : R3 × X), (fun p => EI E ψ (Ph p)) x ∂volume.prod volume = k * (particles.energy ψ - 820 * E * ∫ (y : YY), ψ y ^ 2)
  rw [integral_prod _ i,s.2.2.2] at e
  --> e : ∫ (x : R3) (y : X), EI E ψ (Ph (x, y)) = k * (particles.energy ψ - 820 * E * 1)
  have := le_of_le_of_eq (integral_nonneg fun c => ?_) e
  --> this : 0 ≤ k * (particles.energy ψ - 820 * E * 1)
  · nlinarith
  --> c : R3  ⊢ 0 c ≤ ∫ (y : X), EI E ψ (Ph (c, y))
  have sm := s.1
  --> sm : ContDiff ℝ ∞ ψ
  have f : CC fun x => ψ (Ph (c,x)) := ⟨by fun_prop,.intro ((s.2.1.comp_homeomorph Ph.toHomeomorph).image continuous_snd) fun x hx => by
    --> x : X;  hx : x ∉ Prod.snd '' tsupport (ψ ∘ ⇑Ph.toHomeomorph)  ⊢ ψ (Ph (c, x)) = 0
    by_contra n; /-> n : ¬ψ (Ph (c, x)) = 0  ⊢ False -/ exact hx ⟨(c,x),subset_tsupport _ n,rfl⟩⟩
  by_cases j : Integrable fun x => EI E ψ (Ph (c,x))
  --> j : Integrable (fun x => EI E ψ (Ph (c, x))) volume
  · have q : Integrable (QI E fun x => ψ (Ph (c,x))) := f.t.add (by simp only [sub_mul]; /-> ⊢ Integrable (fun x => VV x * ψ (Ph (c, x)) ^ 2 - E * ψ (Ph (c, x)) ^ 2) volume -/ exact f.q.v.sub (f.q.j.const_mul E))
    refine le_trans ?_ (integral_mono (q.const_mul 820) j fun x => ?_)
    --> ⊢ 0 c ≤ ∫ (x : X), 820 * QI E (fun x => ψ (Ph (c, x))) x
    · rw [integral_const_mul]; /-> ⊢ 0 c ≤ 820 * ∫ (a : X), QI E (fun x => ψ (Ph (c, x))) a -/ exact mul_nonneg (by norm_num) (h _ f)
    --> x : X  ⊢ 820 * QI E (fun x => ψ (Ph (c, x))) x ≤ EI E ψ (Ph (c, x))
    · simp only [EI,Ph_en sm]; /-> ⊢ … ≤ 820 * QI E (fun x => ψ (Ph (c, x))) x + (∑ k, dd (e3 k) (fun c => ψ (Ph (c, x))) c ^ 2) / 15404.50708 -/ exact le_add_of_nonneg_right (by positivity)
  --> j : ¬Integrable (fun x => EI E ψ (Ph (c, x))) volume
  · exact (integral_undef j).ge
lemma com_up {E g} (h : CC g) (gs : ∀ x, g (sw x) = g x) (n : ∫ x, QI E g x < 0) : ∃ ψ, particles.IsState ψ ∧ particles.energy ψ < 820*E := by
  obtain ⟨k,k0,hk⟩ := Ph_int
  --> k : ℝ;  k0 : 0 < k
  --> hk : ∀ (F : YY → ℝ), ∫ (p : R3 × X), F (Ph p) ∂volume.prod volume = k * ∫ (y : YY), F y
  obtain ⟨b,bs,bc,b0⟩ : ∃ b : R3 → ℝ, ContDiff ℝ ∞ b ∧ HasCompactSupport b ∧ b 0 = 1 :=
    let b : ContDiffBump (0:R3) := default
    ⟨b,b.contDiff,b.hasCompactSupport,b.one_of_mem_closedBall (Metric.mem_closedBall_self b.rIn_pos.le)⟩
  have bp : 0 < ∫ c, b c^2 := (bs.continuous.pow 2).integral_pos_of_hasCompactSupport_nonneg_nonzero (x := 0) (csq bc) (fun _ => sq_nonneg _) (by simp [b0])
  let B (c) := (∑ k, dd (e3 k) b c^2)/15404.50708
  have Bi : Integrable B := (integrable_finset_sum _ fun k _ => (((bs.continuous_fderiv (by simp)).clm_apply continuous_const).pow 2).integrable_of_hasCompactSupport (csq (bc.fderiv_apply ℝ _))).div_const _
  obtain ⟨t,t0,ht⟩ := (ContinuousAt.eventually_lt (f := fun t : ℝ => 820*(∫ c, b c^2)*(∫ x, QI E g x)+t^2*(∫ c, B c)*∫ x, g x^2) (g := fun _ => 0) (x₀ := 0) (by fun_prop) (by fun_prop) (by nlinarith)).exists_gt
  --> t : ℝ;  t0 : 0 < t
  --> ht : ((820 * ∫ (c : R3), b c ^ 2) * ∫ (x : X), QI E g x) + (t ^ 2 * ∫ (c : R3), B c) * ∫ (x : X), g x ^ 2 < 0
  let F (p : R3 × X) := b (t • p.1)*g p.2
  let ψ y := F (Ph.symm y)
  have sg := h.s
  --> sg : ContDiff ℝ ∞ g
  have s : ContDiff ℝ ∞ ψ := by fun_prop
  have c : HasCompactSupport ψ := HasCompactSupport.comp_homeomorph (f := F) (.intro (IsCompact.prod (bc.comp_smul t0.ne') h.c) fun p hp => by
    --> p : R3 × X;  hp : p ∉ (tsupport fun x => b (t • x)) ×ˢ tsupport g  ⊢ F p = 0
    by_contra n; exact hp ⟨subset_tsupport _ (left_ne_zero_of_mul n),subset_tsupport _ (right_ne_zero_of_mul n)⟩) Ph.symm.toHomeomorph
  have ⟨i,e⟩ := EI_int s c E hk
  --> i : Integrable (fun p => EI E ψ (Ph p)) (volume.prod volume)
  --> e : ∫ (x : R3 × X), (fun p => EI E ψ (Ph p)) x ∂volume.prod volume = k * (particles.energy ψ - 820 * E * ∫ (y : YY), ψ y ^ 2)
  have p (c) : ∫ x, EI E ψ (Ph (c,x)) = 820*b (t • c)^2*(∫ x, QI E g x)+t^2*B (t • c)*∫ x, g x^2 := by
    refine (((HI.mul ⟨.of_integral_ne_zero n.ne,rfl⟩ _).add (HI.mul ⟨h.q.j,rfl⟩ _)).cg (fun x => ?_) rfl).2
    --> x : X  ⊢ 820 * b (t • c) ^ 2 * QI E g x + t ^ 2 * B (t • c) * g x ^ 2 = EI E ψ (Ph (c, x))
    rw [EI,Ph_en s]
    --> ⊢ … = 820 * QI E (fun x => ψ (Ph (c, x))) x + (∑ k, dd (e3 k) (fun c => ψ (Ph (c, x))) c ^ 2) / 15404.50708
    have d : ContDiff ℝ ∞ fun c : R3 => b (t • c) := by fun_prop
    simp only [ψ,F,Ph.symm_apply_apply,QI,TT,dd,B,fderiv_const_mul (sg.differentiable (by simp) x),fderiv_mul_const (d.differentiable (by simp) c),fderiv_comp_smul,Fintype.sum_prod_type,Fin.sum_univ_three,Fin.sum_univ_four,ContinuousLinearMap.smul_apply,smul_eq_mul]; ring
  rw [integral_prod _ i] at e; simp only [p] at e
  --> e : ∫ (x : R3), (820 * b (t • x) ^ 2 * ∫ (x : X), QI E g x) + t ^ 2 * B (t • x) * ∫ (x : X), g x ^ 2 = …
  rw [Measure.integral_comp_smul volume (fun c => 820*b c^2*(∫ x, QI E g x)+t^2*B c*∫ x, g x^2),integral_add (((Integrable.of_integral_ne_zero bp.ne').const_mul _).mul_const _) ((Bi.const_mul _).mul_const _),integral_mul_const,integral_mul_const,integral_const_mul,integral_const_mul] at e
  --> e : |(t ^ Module.finrank ℝ R3)⁻¹| • (((820 * ∫ (a : R3), b a ^ 2) * ∫ (x : X), QI E g x) + (t ^ 2 * ∫ (a : R3), B a) * ∫ (x : X), g x ^ 2) = …
  have l := neg_of_mul_neg_right (e.symm.trans_lt (mul_neg_of_pos_of_neg (by positivity) ht)) k0.le
  --> l : particles.energy ψ - 820 * E * ∫ (y : YY), ψ y ^ 2 < 0
  have sc (a : ℝ) : particles.energy (fun y => a*ψ y) = a^2*particles.energy ψ := by
    simp only [Particles.energy,← integral_const_mul,kinetic,fderiv_const_mul (s.differentiable (by simp) _),Fin.sum_univ_three,Fin.sum_univ_four,ContinuousLinearMap.smul_apply,smul_eq_mul]; congr 1; ext; /-> x✝ : Fin 4 → Space  ⊢ (long) -/ ring
  have N : 0 < ∫ y, ψ y^2 := by
    by_cases! z : ∃ y, ψ y ≠ 0
    --> z : ∃ y, ψ y ≠ 0
    · obtain ⟨y,z⟩ := z
      --> y : YY;  z : ψ y ≠ 0
      exact (s.continuous.pow 2).integral_pos_of_hasCompactSupport_nonneg_nonzero (x := y) (csq c) (fun _ => sq_nonneg _) (pow_ne_zero 2 z)
    --> z : ∀ (y : YY), ψ y = 0
    · rw [show ψ = fun _ => 0 from funext z] at l; /-> l : (particles.energy fun x => 0) - 820 * E * ∫ (y : YY), (fun x => 0) y ^ 2 < 0 -/ simp [Particles.energy,kinetic] at l
  have w (y) : ψ (y ∘ Equiv.swap 1 2) = ψ y := by
    obtain ⟨⟨c,x⟩,rfl⟩ := Ph.surjective y; /-> c : R3;  x : X  ⊢ ψ (Ph (c, x) ∘ ⇑(Equiv.swap 1 2)) = ψ (Ph (c, x)) -/ simp [Ph_sw,ψ,F,gs]
  clear_value ψ
  refine ⟨fun y => (√(∫ y, ψ y^2))⁻¹*ψ y,⟨by fun_prop,c.mul_left,fun i j a b y => ?_,?_⟩,?_⟩
  --> bs : ContDiff ℝ ∞ b✝;  bc : HasCompactSupport b✝;  b0 : b✝ 0 = 1;  bp : 0 < ∫ (c : R3), b✝ c ^ 2
  --> ht : ((820 * ∫ (c : R3), b✝ c ^ 2) * ∫ (x : X), QI E g x) + (t ^ 2 * ∫ (c : R3), B c) * ∫ (x : X), g x ^ 2 < 0
  --> p : ∀ (c : R3), ∫ (x : X), EI E ψ (Ph (c, x)) = (820 * b✝ (t • c) ^ 2 * ∫ (x : X), QI E g x) + …
  --> e : |(t ^ Module.finrank ℝ R3)⁻¹| • (((820 * ∫ (a : R3), b✝ a ^ 2) * ∫ (x : X), QI E g x) + …) = …
  --> i j : Fin 4;  a : i ≠ j;  b : ![0, 1, 1, 2] i = ![0, 1, 1, 2] j;  y : Fin 4 → Space
  --> ⊢ (fun y => (√(∫ (y : YY), ψ y ^ 2))⁻¹ * ψ y) (y ∘ ⇑(Equiv.swap i j)) = if ![0, 1, 1, 2] i ∈ [1] then (fun y => (√(∫ (y : YY), ψ y ^ 2))⁻¹ * ψ y) y else -(fun y => (√(∫ (y : YY), ψ y ^ 2))⁻¹ * ψ y) y
  · fin_cases i <;> fin_cases j <;> simp at a b <;> simp [w,Equiv.swap_comm (2:Fin 4) 1]
  --> ⊢ ∫ (x : Fin 4 → Space), (fun y => (√(∫ (y : YY), ψ y ^ 2))⁻¹ * ψ y) x ^ 2 = 1
  · simp only [mul_pow,integral_const_mul,inv_pow,sq_sqrt N.le,inv_mul_cancel₀ N.ne']
  --> ⊢ (particles.energy fun y => (√(∫ (y : YY), ψ y ^ 2))⁻¹ * ψ y) < 820 * E
  · rw [sc,inv_pow,sq_sqrt N.le,inv_mul_lt_iff₀ N]; /-> ⊢ particles.energy ψ < (∫ (y : YY), ψ y ^ 2) * (820 * E) -/ linarith
lemma com {L U l u : ℝ} (h : ∀ g, CC g → 0 ≤ ∫ x, QI L g x) (k : ∃ g, CC g ∧ (∀ x, g (sw x) = g x) ∧ ∫ x, QI U g x < 0) (hl : l ≤ 820*L) (hu : 820*U ≤ u) : Claim l ∧ ¬Claim u := by
  obtain ⟨g,a,b,c⟩ := k
  --> g : X → ℝ;  a : CC g;  b : ∀ (x : X), g (sw x) = g x;  c : ∫ (x : X), QI U g x < 0
  obtain ⟨ψ,s,e⟩ := com_up a b c
  --> ψ : (Fin 4 → Space) → ℝ;  s : particles.IsState ψ;  e : particles.energy ψ < 820 * U
  have lb : ∀ e ∈ particles.energy '' {ψ | particles.IsState ψ}, l ≤ e := by rintro _ ⟨f,s,rfl⟩; /-> f : (Fin 4 → Space) → ℝ;  s : f ∈ {ψ | particles.IsState ψ}  ⊢ l ≤ particles.energy f -/ exact hl.trans (com_lo h s)
  exact ⟨le_csInf ⟨_,ψ,s,rfl⟩ lb,not_le.2 ((csInf_le ⟨_,lb⟩ ⟨ψ,s,rfl⟩).trans_lt (e.trans_le hu))⟩
end

noncomputable section
namespace Fx
open Real Numerics Finset
class FA : Prop where
  out : Facts
def S1 : ℝ := 4194304
def S2 : ℝ := 4194304*4194304
def nn (p : ℕ) : ℝ := p/S1
def vv (p n : ℕ) : ℝ := (p-n)/S1
structure Rn (s x : ℝ) (p : ℕ) : Prop where
  e : x = p/s
structure Rp (s x : ℝ) (p n : ℕ) : Prop where
  e : x = (p-n)/s
macro "fxr" : tactic => `(tactic| (constructor; simp only [*, S1, S2]; push_cast; ring1))
lemma S0 : 0<S1 := by norm_num [S1]
lemma nn0 (p) : 0≤nn p := by unfold nn S1; /-> ⊢ 0 ≤ ↑p / 4194304 -/ positivity
section
variable {s x y a b : ℝ} {p n q m : ℕ}
lemma rn (p) : Rn S1 (nn p) p := ⟨rfl⟩
lemma rv (p n) : Rp S1 (vv p n) p n := ⟨rfl⟩
lemma zrn : Rn s 0 0 := ⟨by simp⟩
lemma zrp : Rp s 0 0 0 := ⟨by simp⟩
lemma rone : Rn S1 1 4194304 := ⟨by norm_num [S1]⟩
lemma lfn (h : Rn S1 x p) : Rn S2 x (p*4194304) := by cases h; /-> e✝ : x = ↑p / S1 -/ fxr
lemma lfp (h : Rp S1 x p n) : Rp S2 x (p*4194304) (n*4194304) := by cases h; /-> e✝ : x = (↑p - ↑n) / S1 -/ fxr
lemma ann (h : Rn s x p ) (k : Rn s y q ) : Rn s (x+y) (p+q)  := by cases h; cases k; /-> e✝¹ : x = ↑p / s;  e✝ : y = ↑q / s -/ fxr
lemma snn (h : Rn s x p ) (k : Rn s y q ) : Rp s (x-y) p q := by cases h; cases k; fxr
lemma mnn (h : Rn S1 x p ) (k : Rn S1 y q ) : Rn S2 (x*y) (p*q)  := by cases h; cases k; /-> e✝¹ : x = ↑p / S1;  e✝ : y = ↑q / S1 -/ fxr
lemma anp (h : Rn s x p ) (k : Rp s y q m) : Rp s (x+y) (p+q) m := by cases h; cases k; /-> e✝¹ : x = ↑p / s;  e✝ : y = (↑q - ↑m) / s -/ fxr
lemma snp (h : Rn s x p ) (k : Rp s y q m) : Rp s (x-y) (p+m) q := by cases h; cases k; fxr
lemma mnp (h : Rn S1 x p ) (k : Rp S1 y q m) : Rp S2 (x*y) (p*q) (p*m) := by cases h; cases k; /-> e✝¹ : x = ↑p / S1;  e✝ : y = (↑q - ↑m) / S1 -/ fxr
lemma apn (h : Rp s x p n) (k : Rn s y q ) : Rp s (x+y) (p+q) n := by cases h; cases k; /-> e✝¹ : x = (↑p - ↑n) / s;  e✝ : y = ↑q / s -/ fxr
lemma spn (h : Rp s x p n) (k : Rn s y q ) : Rp s (x-y) p (n+q) := by cases h; cases k; fxr
lemma mpn (h : Rp S1 x p n) (k : Rn S1 y q ) : Rp S2 (x*y) (p*q) (n*q) := by cases h; cases k; /-> e✝¹ : x = (↑p - ↑n) / S1;  e✝ : y = ↑q / S1 -/ fxr
lemma app (h : Rp s x p n) (k : Rp s y q m) : Rp s (x+y) (p+q) (n+m) := by cases h; cases k; /-> e✝¹ : x = (↑p - ↑n) / s;  e✝ : y = (↑q - ↑m) / s -/ fxr
lemma spp (h : Rp s x p n) (k : Rp s y q m) : Rp s (x-y) (p+m) (n+q) := by cases h; cases k; fxr
lemma mpp (h : Rp S1 x p n) (k : Rp S1 y q m) : Rp S2 (x*y) ((p*q)+(n*m)) ((p*m)+(n*q)) := by cases h; cases k; /-> e✝¹ : x = (↑p - ↑n) / S1;  e✝ : y = (↑q - ↑m) / S1 -/ fxr
lemma kme0 : |km0-nn 1780006| ≤ nn 1 := by norm_num [km0,nn,S1,abs_le]
lemma kme1 : |km1-nn 1780006| ≤ nn 1 := by norm_num [km1,nn,S1,abs_le]
lemma kme2 : |km2-nn 6296093| ≤ nn 1 := by norm_num [km2,nn,S1,abs_le]
lemma kme3 : |km3-nn 312841| ≤ nn 1 := by norm_num [km3,nn,S1,abs_le]
def PF (n m : ℕ) (r : ℝ) : ℝ := ∑ d ∈ range 15, PC n m d*(10/(r+10))^d
def Sk (k : ℕ) (r0 r1 r2 r3 r4 r5 : ℝ) : ℝ := PF (ix k 0) 0 r0+PF (ix k 1) 0 r1+PF (ix k 2) 0 r2+PF (ix k 3) 0 r3+PF (ix k 4) 0 r4+PF (ix k 5) 0 r5
def Ek (k : ℕ) (r0 r1 r2 r3 r4 r5 c0 c1 c2 c3 c4 c5 c6 c7 c8 c9 c10 c11 z : ℝ) : ℝ := z+PF (ix k 0) 4 r0+PF (ix k 1) 4 r1+PF (ix k 2) 4 r2+PF (ix k 3) 4 r3+PF (ix k 4) 4 r4+PF (ix k 5) 4 r5-2*c0*PF (ix k 0) 2 r0*PF (ix k 1) 2 r1-2*c1*PF (ix k 1) 2 r1*PF (ix k 3) 2 r3-2*c2*PF (ix k 3) 2 r3*PF (ix k 0) 2 r0-2*c3*PF (ix k 0) 2 r0*PF (ix k 2) 2 r2-2*c4*PF (ix k 2) 2 r2*PF (ix k 4) 2 r4-2*c5*PF (ix k 4) 2 r4*PF (ix k 0) 2 r0-2*c6*PF (ix k 1) 2 r1*PF (ix k 2) 2 r2-2*c7*PF (ix k 2) 2 r2*PF (ix k 5) 2 r5-2*c8*PF (ix k 5) 2 r5*PF (ix k 1) 2 r1-2*c9*PF (ix k 3) 2 r3*PF (ix k 4) 2 r4-2*c10*PF (ix k 4) 2 r4*PF (ix k 5) 2 r5-2*c11*PF (ix k 5) 2 r5*PF (ix k 3) 2 r3


lemma nmz (h : Rp s x p n) : Rp s x (p-n) (n-p) := ⟨by rw [h.1]; /-> ⊢ (↑p - ↑n) / s = (↑(p - n) - ↑(n - p)) / s -/ rcases le_total p n with k|k <;> simp [k,Nat.sub_eq_zero_of_le k]⟩
lemma dv (p q : ℕ) (h : 0<q) : ((p/q:ℕ):ℝ)*q ≤ p ∧ (p:ℝ) ≤ q*((p/q:ℕ)+1) := ⟨mod_cast Nat.div_mul_le_self p q, mod_cast (Nat.lt_mul_div_succ p h).le⟩
lemma sb_le (p n : ℕ) : (p:ℝ)-n ≤ (p-n:ℕ) := by rw [sub_le_iff_le_add]; norm_cast; omega
lemma rdn (h : Rn S2 x p) : |x-nn (p/4194304)| ≤ nn 1 := by
  have := dv p 4194304 (by simp); rw [h.1,abs_le]; simp only [nn,S1,S2]; push_cast at *; /-> this : ↑(p / 4194304) * 4194304 ≤ ↑p ∧ ↑p ≤ 4194304 * (↑(p / 4194304) + 1)  ⊢ -(1 / 4194304) ≤ ↑p / (4194304 * 4194304) - ↑(p / 4194304) / 4194304 ∧ ↑p / (4194304 * 4194304) - ↑(p / 4194304) / 4194304 ≤ 1 / 4194304 -/ constructor <;> linarith
lemma rdp (h : Rp S2 x p n) : |x-vv ((p-n)/4194304) ((n-p)/4194304)| ≤ nn 1 := by
  have a := dv (p-n) 4194304 (by simp); have b := dv (n-p) 4194304 (by simp); rw [(nmz h).1,abs_le]; simp only [nn,vv,S1,S2]; push_cast at *; constructor <;> linarith
lemma upn (h : Rn S2 x p) : x ≤ nn (p/4194304+1) := by
  have := dv p 4194304 (by simp); rw [h.1]; simp only [nn,S1,S2]; push_cast at *; /-> this : ↑(p / 4194304) * 4194304 ≤ ↑p ∧ ↑p ≤ 4194304 * (↑(p / 4194304) + 1)  ⊢ ↑p / (4194304 * 4194304) ≤ (↑(p / 4194304) + 1) / 4194304 -/ linarith
lemma upp (h : Rp S2 x p n) : x ≤ nn ((p-n)/4194304+1) := le_trans (by rw [h.1,S2]; linarith [sb_le p n]) (upn ⟨rfl⟩)
lemma vio (h : Rp S2 x p n) (k : p-n=0) : x ≤ 0 := by
  have := sb_le p n; rw [k] at this; rw [h.1,S2]; push_cast at this; /-> this : ↑p - ↑n ≤ 0  ⊢ (↑p - ↑n) / (4194304 * 4194304) ≤ 0 -/ linarith
lemma abn (h : Rn S1 x p) : |x| ≤ x := (abs_of_nonneg (h.1 ▸ nn0 p)).le
lemma abp (h : Rp S1 x p n) : |x| ≤ nn (p+n) := by
  rw [h.1,abs_le,nn,S1]; push_cast; /-> ⊢ -((↑p + ↑n) / 4194304) ≤ (↑p - ↑n) / 4194304 ∧ (↑p - ↑n) / 4194304 ≤ (↑p + ↑n) / 4194304 -/ constructor <;> linarith [p.cast_nonneg (α:=ℝ),n.cast_nonneg (α:=ℝ)]
lemma cmpl (h : p ≤ 4194304) : Rn S1 (1-nn p) (4194304-p) := ⟨by rw [Nat.cast_sub h,nn,S1]; push_cast; /-> ⊢ 1 - ↑p / 4194304 = (4194304 - ↑p) / 4194304 -/ ring⟩
lemma fa (h : |x|≤a) (k : |y|≤b) : |x+y|≤a+b := (abs_add_le _ _).trans (add_le_add h k)
lemma fs (h : |x|≤a) (k : |y|≤b) : |x-y|≤a+b := (abs_sub _ _).trans (add_le_add h k)
lemma fm (h : |x|≤a) (k : |y|≤b) : |x*y|≤a*b := by rw [abs_mul]; exact mul_le_mul h k (abs_nonneg _) ((abs_nonneg _).trans h)
lemma fn (h : |x|≤a) : |-x|≤a := by simpa
lemma cv (h : |y|≤a) (e : x=y) : |x|≤a := e ▸ h
lemma flo (h : |x|≤a) : -a≤x := (abs_le.1 h).1
lemma fhi (h : |x|≤a) : x≤a := (abs_le.1 h).2
lemma z1 (h : p+n=0) : p=0 := by omega
lemma z2 (h : p+n=0) : n=0 := by omega
lemma gd (h : (if p=0 then n else 1125899906842624)=0) : p=0 ∧ n=0 := by split_ifs at h <;> omega
lemma gb {P : Prop} (h : (if m=0 then p else q)=0) (a : p=0 → P) (b : q=0 → P) : P := by split_ifs at h <;> tauto
lemma stp {f : ℕ → ℝ} (H : (if m=0 then p else q)=0) (h : p=0 → 0 ≤ a+f m)
    (k : m-1 < m → q=0 → 0 ≤ a+f m+∑ j ∈ range (m-1+1), f j) : 0 ≤ a+∑ j ∈ range (m+1), f j := by
  rcases m with _|m
  --> H : (if 0 = 0 then p else q) = 0;  h : p = 0 → 0 ≤ a + f 0
  --> k : 0 - 1 < 0 → q = 0 → 0 ≤ a + f 0 + ∑ j ∈ range (0 - 1 + 1), f j
  --> ⊢ 0 ≤ a + ∑ j ∈ range (0 + 1), f j
  · simpa using h H
  --> H : (if m + 1 = 0 then p else q) = 0;  h : p = 0 → 0 ≤ a + f (m + 1)
  --> k : m + 1 - 1 < m + 1 → q = 0 → 0 ≤ a + f (m + 1) + ∑ j ∈ range (m + 1 - 1 + 1), f j
  --> ⊢ 0 ≤ a + ∑ j ∈ range (m + 1 + 1), f j
  · have := k (by omega) H; rw [sum_range_succ]; rw [Nat.add_sub_cancel] at this; /-> this : 0 ≤ a + f (m + 1) + ∑ j ∈ range (m + 1), f j  ⊢ 0 ≤ a + (∑ x ∈ range (m + 1), f x + f (m + 1)) -/ linarith
lemma crs {X : ℕ} (h : |a*b| ≤ nn p) (k : |a-nn m*b| ≤ nn q) (m0 : 0 < m) (e : X=min p (q*q/(4*m)+1)) : -nn X ≤ a*b := by
  rcases min_choice p (q*q/(4*m)+1) with c|c <;> rw [e,c]
  --> c : min p (q * q / (4 * m) + 1) = p  ⊢ -nn p ≤ a * b
  · exact flo h
  --> c : min p (q * q / (4 * m) + 1) = q * q / (4 * m) + 1  ⊢ -nn (q * q / (4 * m) + 1) ≤ a * b
  have := (dv (q*q) (4*m) (by omega)).2
  --> this : ↑(q * q) ≤ ↑(4 * m) * (↑(q * q / (4 * m)) + 1)
  have k2 := fhi (fm k k); have k3 := sq_nonneg (a+nn m*b)
  --> k2 : (a - nn m * b) * (a - nn m * b) ≤ nn q * nn q;  k3 : 0 ≤ (a + nn m * b) ^ 2
  apply le_of_mul_le_mul_left _ (show (0:ℝ) < m from mod_cast m0)
  --> ⊢ ↑m * -nn (q * q / (4 * m) + 1) ≤ ↑m * (a * b)
  simp only [nn,S1] at *; push_cast at *; /-> h : |a * b| ≤ ↑p / 4194304;  k : |a - ↑m / 4194304 * b| ≤ ↑q / 4194304;  k2 : (a - ↑m / 4194304 * b) * (a - ↑m / 4194304 * b) ≤ ↑q / 4194304 * (↑q / 4194304);  k3 : 0 ≤ (a + ↑m / 4194304 * b) ^ 2;  this : ↑q * ↑q ≤ 4 * ↑m * (↑(q * q / (4 * m)) + 1)  ⊢ ↑m * -((↑(q * q / (4 * m)) + 1) / 4194304) ≤ ↑m * (a * b) -/ linarith
end
structure Bx (u : ℕ) (c h y d : ℝ) : Prop where
  a : |d|≤h
  b : h≤c
  l : c+d≤y
  e : u=0 → y=c+d
def Box (l h : ℕ) (y : ℝ) : Prop := nn l≤y ∧ (h≠0 → y<nn l+2*nn h)
lemma Box.bx {l h y} (B : Box l h y) : ∃ d, Bx (if h=0 then 1 else 0) (nn l+nn h) (nn h) y d := by
  have := nn0 l; have := B.1
  --> this✝ : 0 ≤ nn l;  this : nn l ≤ y
  split_ifs with e
  --> e : h = 0  ⊢ ∃ d, Bx 1 (nn l + nn h) (nn h) y d
  · have z : nn h=0 := by simp [nn,e]
    exact ⟨0,by simp [z],by linarith,by linarith,by simp⟩
  --> e : ¬h = 0  ⊢ ∃ d, Bx 0 (nn l + nn h) (nn h) y d
  · have := B.2 e
    --> this : y < nn l + 2 * nn h
    exact ⟨y-(nn l+nn h),abs_le.2 ⟨by linarith,by linarith⟩,by linarith,by simp,by simp⟩
structure Bq (u : ℕ) (a b : ℝ) : Prop where
  l : a≤b
  e : u=0 → b=a
section
variable {u u' : ℕ} {c h y d c' h' y' d' : ℝ}
lemma Bx.add (A : Bx u c h y d) (B : Bx u' c' h' y' d') : Bx (u+u') (c+c') (h+h') (y+y') (d+d') :=
  ⟨fa A.1 B.1,add_le_add A.2 B.2,by linarith [A.3,B.3],fun e => by linarith [A.4 (z1 e),B.4 (z2 e)]⟩
lemma Bq.add (A : Bq u c h) (B : Bq u' c' h') : Bq (u+u') (c+c') (h+h') := ⟨add_le_add A.1 B.1,fun e => by rw [A.2 (z1 e),B.2 (z2 e)]⟩
lemma Bx.p (A : Bx u c h y d) : 0≤c+d := by linarith [A.2,flo A.1]
lemma Bx.sq (A : Bx u c h y d) (g) : Bq u (nn g*(c+d)^2) (nn g*y^2) := ⟨by have := A.p; have := nn0 g; have := A.3; gcongr,fun e => by rw [A.4 e]⟩
lemma slk {e t w A B g : ℕ} (X : Bx u c h y d) (p : 0<y) (a : |nn e*nn t-nn A| ≤ nn 1) (b : nn e*nn t≤nn B) (k : nn B*nn t≤nn g) (q : t = if u=0 then w else 0) :
    nn A+nn A-nn 1-nn 1-nn g*(c+d) ≤ nn e/y := by
  have e0 := nn0 e
  --> e0 : 0 ≤ nn e
  have : nn e*(2*nn t-nn t^2*(c+d)) ≤ nn e/y := by
    rw [le_div_iff₀ p]
    --> ⊢ nn e * (2 * nn t - nn t ^ 2 * (c + d)) * y ≤ nn e
    split_ifs at q with z
    --> z : u = 0;  q : t = w
    · rw [←X.4 z]; /-> ⊢ nn e * (2 * nn t - nn t ^ 2 * y) * y ≤ nn e -/ linarith [mul_nonneg e0 (sq_nonneg (nn t*y-1))]
    --> z : ¬u = 0;  q : t = 0
    · simpa [q,show nn 0=0 by simp [nn]]
  linarith [flo a,mul_le_mul_of_nonneg_right ((mul_le_mul_of_nonneg_right b (nn0 t)).trans k) X.p]
def rt (a b : ℝ) : ℝ := a/(a+b)
lemma rh_ok {a b e f} (A : Bx u c h y d) (B : Bx u' c' h' y' d') (r1 : Rn S1 c a) (r2 : Rn S1 h b) (r3 : Rn S1 c' e) (r4 : Rn S1 h' f) (p : 0<y+y') : rt y y' ≤ nn (rh (u+u') a b e f) := by
  have p1 := A.p.trans A.3; have p2 := B.p.trans B.3
  --> p1 : 0 ≤ y;  p2 : 0 ≤ y'
  unfold rh rt; split_ifs with z
  swap
  --> z : ¬u + u' = 0  ⊢ y / (y + y') ≤ nn 4194304
  · rw [div_le_iff₀ p]; /-> ⊢ y ≤ nn 4194304 * (y + y') -/ norm_num [nn,S1,p2]
  --> z : u + u' = 0  ⊢ y / (y + y') ≤ nn ((a + b) * 4194304 / (a + b + (e - f)) + 1)
  obtain ⟨rfl⟩ := r1; obtain ⟨rfl⟩ := r2; obtain ⟨rfl⟩ := r3; obtain ⟨rfl⟩ := r4
  --> A : Bx u (↑a / S1) (↑b / S1) y d;  B : Bx u' (↑e / S1) (↑f / S1) y' d'
  simp only [S1] at *
  --> A : Bx u (↑a / 4194304) (↑b / 4194304) y d;  B : Bx u' (↑e / 4194304) (↑f / 4194304) y' d'
  have l : f≤e := by have := B.2; /-> this : ↑f / 4194304 ≤ ↑e / 4194304 -/ exact_mod_cast (by linarith : (f:ℝ)≤e)
  have h1 : y*4194304 ≤ (a+b:ℕ) := by push_cast; /-> ⊢ y * 4194304 ≤ ↑a + ↑b -/ linarith [A.4 (z1 z),fhi A.1]
  have h2 : (e-f:ℕ) ≤ y'*4194304 := by push_cast [l]; /-> ⊢ ↑e - ↑f ≤ y' * 4194304 -/ linarith [B.3,flo B.1]
  generalize a+b=P at *; generalize e-f=N at *
  --> P : ℕ;  h1 : y * 4194304 ≤ ↑P;  N : ℕ;  h2 : ↑N ≤ y' * 4194304
  --> ⊢ y / (y + y') ≤ nn (P * 4194304 / (P + N) + 1)
  rcases P.eq_zero_or_pos with rfl|P0
  --> h1 : y * 4194304 ≤ ↑0  ⊢ y / (y + y') ≤ nn (0 * 4194304 / (0 + N) + 1)
  · have : y=0 := by push_cast at h1; /-> h1 : y * 4194304 ≤ 0 -/ linarith
    simp [this,nn0]
  --> P0 : P > 0
  have q : (0:ℝ)<P+N := by positivity
  have := (dv (P*4194304) (P+N) (by omega)).2
  --> this : ↑(P * 4194304) ≤ ↑(P + N) * (↑(P * 4194304 / (P + N)) + 1)
  trans (P:ℝ)/(P+N)
  --> ⊢ y / (y + y') ≤ ↑P / (↑P + ↑N)
  · rw [div_le_div_iff₀ p q]; /-> ⊢ y * (↑P + ↑N) ≤ ↑P * (y + y') -/ nlinarith
  --> ⊢ ↑P / (↑P + ↑N) ≤ nn (P * 4194304 / (P + N) + 1)
  · rw [nn,div_le_div_iff₀ q S0,S1]; push_cast at this ⊢; /-> this : ↑P * 4194304 ≤ (↑P + ↑N) * (↑(P * 4194304 / (P + N)) + 1)  ⊢ ↑P * 4194304 ≤ (↑(P * 4194304 / (P + N)) + 1) * (↑P + ↑N) -/ linarith
lemma rat {a b e f t D I w : ℕ} (A : Bx u c h y d) (B : Bx u' c' h' y' d') (r1 : Rn S1 c a) (r2 : Rn S1 h b) (r3 : Rn S1 c' e) (r4 : Rn S1 h' f) (p : 0<y+y')
    (hD : D = max (rh (u+u') a b e f-t) (t+rh (u+u') e f a b-4194304)) (hI : I = if u+u'=0 then w else 0) :
    |rt y y'-nn t| ≤ nn D ∧ nn I*(rt y y'*(c+d+(c'+d'))) = nn I*(c+d) := by
  constructor
  --> ⊢ |rt y y' - nn t| ≤ nn D
  · have h1 := rh_ok A B r1 r2 r3 r4 p; have h2 := rh_ok B A r3 r4 r1 r2 (by linarith)
    --> h1 : rt y y' ≤ nn (rh (u + u') a b e f);  h2 : rt y' y ≤ nn (rh (u' + u) e f a b)
    rw [add_comm] at h2
    --> h2 : rt y' y ≤ nn (rh (u + u') e f a b)
    have h3 : rt y y'+rt y' y=1 := by unfold rt; rw [add_comm y']; /-> ⊢ y / (y + y') + y' / (y + y') = 1 -/ field_simp
    have h4 : (rh (u+u') a b e f:ℝ) ≤ D+t := by norm_cast; /-> ⊢ rh (u + u') a b e f ≤ D + t -/ omega
    have h5 : (rh (u+u') e f a b:ℝ)+t ≤ D+4194304 := by norm_cast; /-> ⊢ rh (u + u') e f a b + t ≤ D + 4194304 -/ omega
    simp only [nn,S1,abs_le] at *; /-> r1 : Rn 4194304 c a;  r2 : Rn 4194304 h b;  r3 : Rn 4194304 c' e;  r4 : Rn 4194304 h' f;  h1 : rt y y' ≤ ↑(rh (u + u') a b e f) / 4194304;  h2 : rt y' y ≤ ↑(rh (u + u') e f a b) / 4194304  ⊢ -(↑D / 4194304) ≤ rt y y' - ↑t / 4194304 ∧ rt y y' - ↑t / 4194304 ≤ ↑D / 4194304 -/ constructor <;> linarith
  --> ⊢ nn I * (rt y y' * (c + d + (c' + d'))) = nn I * (c + d)
  split_ifs at hI with z
  --> z : u + u' = 0;  hI : I = w
  · rw [←A.4 (z1 z),←B.4 (z2 z),rt]; /-> ⊢ nn I * (y / (y + y') * (y + y')) = nn I * y -/ field_simp
  --> z : ¬u + u' = 0;  hI : I = 0
  · simp [hI,nn]

end
def Gd (a b c d e f : ℝ) (E : ℕ → ℝ) : Prop := 0 ≤ ∑ j ∈ range (2*nT), exp (-Sk j a b c d e f)*E j
lemma ix_lt {k a} (h : k<2*nT) (l : a<6) : ix k a<6*nT := by unfold ix; /-> ⊢ (k / 2 * 6 + if k % 2 = 0 then a else if a < 2 then 1 - a else if a < 4 then a else 9 - a) < 6 * nT -/ split_ifs <;> omega
def Tc (n : ℕ) (r s : ℝ) (a b c d e f g h : ℕ) : Prop := |PF n 0 r-(vv a 2147483648+vv b 2147483648*s)| ≤ nn c ∧ |PF n 2 r-(vv d 2147483648+vv e 2147483648*s)| ≤ nn f ∧ vv g 2147483648+vv h 2147483648*s ≤ PF n 4 r
def Tb (i j : ℕ) (r s : ℝ) : Prop := ∀ n<6*nT, Tc n r s (TB i j n 0/4294967296) (TB i j n 0%4294967296) (TB i j n 1/4294967296) (TB i j n 1%4294967296) (TB i j n 2/4294967296) (TB i j n 2%4294967296) (TB i j n 3/4294967296) (TB i j n 3%4294967296)
lemma chord (b : ℕ → ℝ) {t : ℝ} (t0 : 0≤t) (t1 : t≤1) (n : ℕ) : (1-t)*b 0+t*∑ e ∈ range (n+1), b e-∑ e ∈ range (n+1), |b e| *(e-1:ℕ)/4 ≤ ∑ e ∈ range (n+1), b e*t^e := by
  induction n with
  --> ⊢ (1 - t) * b 0 + t * ∑ e ∈ range (0 + 1), b e - ∑ e ∈ range (0 + 1), |b e| * ↑(e - 1) / 4 ≤ ∑ e ∈ range (0 + 1), b e * t ^ e
  | zero => simp; /-> ⊢ (1 - t) * b 0 + t * b 0 ≤ b 0 -/ linarith
  | succ n ih =>
    --> ih : (1 - t) * b 0 + t * ∑ e ∈ range (n + 1), b e - ∑ e ∈ range (n + 1), |b e| * ↑(e - 1) / 4 ≤ ∑ e ∈ range (n + 1), b e * t ^ e
    --> ⊢ (1 - t) * b 0 + t * ∑ e ∈ range (n + 1 + 1), b e - ∑ e ∈ range (n + 1 + 1), |b e| * ↑(e - 1) / 4 ≤ ∑ e ∈ range (n + 1 + 1), b e * t ^ e
    simp only [sum_range_succ _ (n+1),Nat.add_sub_cancel]
    --> ⊢ (1 - t) * b 0 + t * (∑ e ∈ range (n + 1), b e + b (n + 1)) - (∑ e ∈ range (n + 1), |b e| * ↑(e - 1) / 4 + |b (n + 1)| * ↑n / 4) ≤ ∑ e ∈ range (n + 1), b e * t ^ e + b (n + 1) * t ^ (n + 1)
    have a := one_add_mul_sub_le_pow (by linarith : -1≤t) n
    --> a : 1 + ↑n * (t - 1) ≤ t ^ n
    have c : t^n≤1 := pow_le_one₀ t0 t1
    have : |t*(1-t^n)| ≤ n/4 := by
      rw [abs_of_nonneg (mul_nonneg t0 (by linarith))]; /-> ⊢ t * (1 - t ^ n) ≤ ↑n / 4 -/ linarith [mul_le_mul_of_nonneg_left a t0,mul_nonneg n.cast_nonneg (sq_nonneg (t-1/2))]
    linear_combination ih+fhi (fm (le_refl |b (n+1)|) this)
lemma cover {x : ℝ} {i j : ℕ} (l : i<j) (a : i≤x) (b : x≤j) : ∃ w : ℕ, i≤w ∧ w<j ∧ w≤x ∧ x≤w+1 := by
  induction j,l using Nat.le_induction with
  --> b : x ≤ ↑i.succ  ⊢ ∃ w, i ≤ w ∧ w < i.succ ∧ ↑w ≤ x ∧ x ≤ ↑w + 1
  | base => exact ⟨i,le_rfl,by simp,a,by simpa using b⟩
  | succ j l ih =>
    --> l : i.succ ≤ j;  ih : x ≤ ↑j → ∃ w, i ≤ w ∧ w < j ∧ ↑w ≤ x ∧ x ≤ ↑w + 1;  b : x ≤ ↑(j + 1)
    --> ⊢ ∃ w, i ≤ w ∧ w < j + 1 ∧ ↑w ≤ x ∧ x ≤ ↑w + 1
    rcases le_total x j with h|h
    --> h : x ≤ ↑j
    · obtain ⟨w,a,b,c⟩ := ih h; /-> w : ℕ;  a : i ≤ w;  b : w < j;  c : ↑w ≤ x ∧ x ≤ ↑w + 1 -/ exact ⟨w,a,by omega,c⟩
    --> h : ↑j ≤ x
    · exact ⟨j,by omega,by simp,h,by simpa using b⟩
variable [F : FA]
lemma nT0 : 0<nT := F.1.1.1
lemma nT_lt : 2*nT-1<2*nT := by have := nT0; /-> this : 0 < nT -/ omega
lemma gd_of {sb a b c d e f : ℝ} {E : ℕ → ℝ} (h : 0 ≤ 0+∑ j ∈ range (2*nT-1+1), exp (sb-Sk j a b c d e f)*E j) : Gd a b c d e f E := by
  rw [show 2*nT-1+1=2*nT by have := nT0; omega] at h
  --> h : 0 ≤ 0 + ∑ j ∈ range (2 * nT), rexp (sb - Sk j a b c d e f) * E j
  simp only [Gd,sub_eq_add_neg,zero_add,exp_add,mul_assoc,←mul_sum] at h ⊢
  --> h : 0 ≤ rexp sb * ∑ i ∈ range (2 * nT), rexp (-Sk i a b c d e f) * E i
  --> ⊢ 0 ≤ ∑ j ∈ range (2 * nT), rexp (-Sk j a b c d e f) * E j
  exact nonneg_of_mul_nonneg_right h (exp_pos _)
lemma et_ok (x : ℕ) (h : x≤150994944) : nn (ET (x/16384)*(4194304+x%16384)/4194304) ≤ exp (nn x-32) ∧ exp (nn x-32) ≤ nn ((ET (x/16384)+1)*(4194368+x%16384)/4194304+1) := by
  have ⟨a,b⟩ := F.1.1.2.2 (x/16384) (by omega)
  --> a : ↑(ET (x / 16384)) ≤ 4194304 * rexp (↑(x / 16384) / 256 - 32)
  --> b : 4194304 * rexp (↑(x / 16384) / 256 - 32) ≤ ↑(ET (x / 16384) + 1)
  have e : (16384:ℝ)*(x/16384:ℕ)+(x%16384:ℕ)=x := mod_cast Nat.div_add_mod x 16384
  have l : ((x%16384:ℕ):ℝ) ≤ 16384 := by norm_cast; /-> ⊢ x % 16384 ≤ 16384 -/ omega
  generalize x/16384=i at *; generalize x%16384=t at *
  --> i : ℕ;  a : ↑(ET i) ≤ 4194304 * rexp (↑i / 256 - 32)
  --> b : 4194304 * rexp (↑i / 256 - 32) ≤ ↑(ET i + 1);  t : ℕ;  l : ↑t ≤ 16384;  e : 16384 * ↑i + ↑t = ↑x
  --> ⊢ nn (ET i * (4194304 + t) / 4194304) ≤ rexp (nn x - 32) ∧ rexp (nn x - 32) ≤ nn ((ET i + 1) * (4194368 + t) / 4194304 + 1)
  rw [show nn x-32=(i/256-32)+nn t by simp only [nn,S1]; linarith,exp_add]
  --> ⊢ nn (ET i * (4194304 + t) / 4194304) ≤ rexp (↑i / 256 - 32) * rexp (nn t) ∧ rexp (↑i / 256 - 32) * rexp (nn t) ≤ …
  have t0 := nn0 t; have t1 : nn t≤1/256 := by simp only [nn,S1]; /-> t0 : 0 ≤ nn t  ⊢ ↑t / 4194304 ≤ 1 / 256 -/ linarith
  --> t0 : 0 ≤ nn t
  constructor
  --> ⊢ nn (ET i * (4194304 + t) / 4194304) ≤ rexp (↑i / 256 - 32) * rexp (nn t)
  · have := mul_le_mul a (add_one_le_exp (nn t)) (by linarith) (by positivity)
    --> this : ↑(ET i) * (nn t + 1) ≤ 4194304 * rexp (↑i / 256 - 32) * rexp (nn t)
    have d := (dv (ET i*(4194304+t)) 4194304 (by simp)).1
    --> d : ↑(ET i * (4194304 + t) / 4194304) * ↑4194304 ≤ ↑(ET i * (4194304 + t))
    simp only [nn,S1] at *; push_cast at *; /-> t0 : 0 ≤ ↑t / 4194304;  t1 : ↑t / 4194304 ≤ 1 / 256;  this : ↑(ET i) * (↑t / 4194304 + 1) ≤ 4194304 * rexp (↑i / 256 - 32) * rexp (↑t / 4194304);  b : 4194304 * rexp (↑i / 256 - 32) ≤ ↑(ET i) + 1;  d : ↑(ET i * (4194304 + t) / 4194304) * 4194304 ≤ ↑(ET i) * (4194304 + ↑t)  ⊢ ↑(ET i * (4194304 + t) / 4194304) / 4194304 ≤ rexp (↑i / 256 - 32) * rexp (↑t / 4194304) -/ linarith
  --> ⊢ rexp (↑i / 256 - 32) * rexp (nn t) ≤ nn ((ET i + 1) * (4194368 + t) / 4194304 + 1)
  · have : exp (nn t) ≤ 1+nn t+1/65536 := by nlinarith [fhi (abs_exp_sub_one_sub_id_le (x:=nn t) (by rw [abs_of_nonneg t0]; /-> ⊢ nn t ≤ 1 -/ linarith))]
    have := mul_le_mul b this (by positivity) (by positivity)
    --> this : 4194304 * rexp (↑i / 256 - 32) * rexp (nn t) ≤ ↑(ET i + 1) * (1 + nn t + 1 / 65536)
    refine le_trans ?_ (upn ⟨rfl⟩)
    --> ⊢ rexp (↑i / 256 - 32) * rexp (nn t) ≤ ↑((ET i + 1) * (4194368 + t)) / S2
    simp only [nn,S1,S2] at *; push_cast at *; /-> t0 : 0 ≤ ↑t / 4194304;  t1 : ↑t / 4194304 ≤ 1 / 256;  this✝ : rexp (↑t / 4194304) ≤ 1 + ↑t / 4194304 + 1 / 65536;  b : 4194304 * rexp (↑i / 256 - 32) ≤ ↑(ET i) + 1;  this : 4194304 * rexp (↑i / 256 - 32) * rexp (↑t / 4194304) ≤ (↑(ET i) + 1) * (1 + ↑t / 4194304 + 1 / 65536)  ⊢ rexp (↑i / 256 - 32) * rexp (↑t / 4194304) ≤ (↑(ET i) + 1) * (4194368 + ↑t) / (4194304 * 4194304) -/ linarith
lemma el_ok {c p n} (r : Rp S1 c p n) : nn (el p n) ≤ exp c := by
  rcases le_total (p+134217728) n with h|h
  --> h : p + 134217728 ≤ n
  · simp [el,Nat.sub_eq_zero_of_le h,F.1.1.2.1,nn,exp_nonneg]
  --> h : n ≤ p + 134217728
  have : ((min (p+134217728-n) 150994944:ℕ):ℝ)+n ≤ p+134217728 := by norm_cast; /-> ⊢ min (p + 134217728 - n) 150994944 + n ≤ p + 134217728 -/ omega
  simp only [el]
  --> ⊢ nn (ET (min (p + 134217728 - n) 150994944 / 16384) * (4194304 + min (p + 134217728 - n) 150994944 % 16384) / 4194304) ≤ rexp c
  exact (et_ok _ (min_le_right _ _)).1.trans (exp_le_exp.2 (by simp only [r.1,nn,S1]; /-> ⊢ ↑(min (p + 134217728 - n) 150994944) / 4194304 - 32 ≤ (↑p - ↑n) / 4194304 -/ linarith))
lemma eu_ok {c p n} (r : Rp S1 c p n) (h : c≤4) : exp c ≤ nn (eu p n) := by
  have : p ≤ n+16777216 := by rw [r.1,S1] at h; /-> h : (↑p - ↑n) / 4194304 ≤ 4 -/ exact_mod_cast (by linarith : (p:ℝ) ≤ n+16777216)
  have : p+134217728 ≤ ((min (p+134217728-n) 150994944:ℕ):ℝ)+n := by norm_cast; /-> ⊢ p + 134217728 ≤ min (p + 134217728 - n) 150994944 + n -/ omega
  simp only [eu]
  --> ⊢ rexp c ≤ nn ((ET (min (p + 134217728 - n) 150994944 / 16384) + 1) * (4194368 + min (p + 134217728 - n) 150994944 % 16384) / 4194304 + 1)
  exact le_trans (exp_le_exp.2 (by simp only [r.1,nn,S1]; linarith)) (et_ok _ (min_le_right _ _)).2
lemma expb {x c L r n : ℝ} {cp cn ap an bp bn k u1 u2 D D1 D2 : ℕ} (h : |x-(c+L)|≤r) (hL : |L|≤n) (rc : Rp S1 c cp cn) (ra : Rp S1 (c+(n+r)) ap an) (rb : Rp S1 (c-(n+r)) bp bn) (ok : ap-(an+16777216)=0)
    (e0 : k=el cp cn) (e1 : u1=eu ap an) (e2 : u2=eu bp bn) (d1 : nn u1-nn k-nn k*(n+r) ≤ nn D1) (d2 : nn u2-nn k+nn k*(n+r) ≤ nn D2) (eD : D=max D1 D2/2+1) :
    |exp x-(nn k+nn D+nn k*L)| ≤ nn D+nn k*r := by
  rw [abs_le] at *
  --> h : -r ≤ x - (c + L) ∧ x - (c + L) ≤ r;  hL : -n ≤ L ∧ L ≤ n
  --> ⊢ -(nn D + nn k * r) ≤ rexp x - (nn k + nn D + nn k * L) ∧ rexp x - (nn k + nn D + nn k * L) ≤ nn D + nn k * r
  have c4 : c+(n+r)≤4 := by
    have : (ap:ℝ) ≤ an+16777216 := mod_cast Nat.le_of_sub_eq_zero ok
    rw [ra.1,S1]; /-> ⊢ (↑ap - ↑an) / 4194304 ≤ 4 -/ linarith
  have a0 := el_ok rc; have a1 := eu_ok ra c4; have a2 := eu_ok rb (by linarith)
  --> a0 : nn (el cp cn) ≤ rexp c;  a1 : rexp (c + (n + r)) ≤ nn (eu ap an)
  --> a2 : rexp (c - (n + r)) ≤ nn (eu bp bn)
  rw [←e0] at a0; rw [←e1] at a1; rw [←e2] at a2
  --> a0 : nn k ≤ rexp c;  a1 : rexp (c + (n + r)) ≤ nn u1;  a2 : rexp (c - (n + r)) ≤ nn u2
  have b : nn D1≤2*nn D ∧ nn D2≤2*nn D := by
    have : D1≤2*D ∧ D2≤2*D := by clear * - eD; omega
    have : (D1:ℝ)≤2*D ∧ (D2:ℝ)≤2*D := ⟨by simpa using (Nat.cast_le (α:=ℝ)).2 this.1,by simpa using (Nat.cast_le (α:=ℝ)).2 this.2⟩
    simp only [nn,S1]; /-> ⊢ ↑D1 / 4194304 ≤ 2 * (↑D / 4194304) ∧ ↑D2 / 4194304 ≤ 2 * (↑D / 4194304) -/ constructor <;> linarith
  have k0 := nn0 k
  --> k0 : 0 ≤ nn k
  have tg (a b : ℝ) : exp a*(b-a+1) ≤ exp b := by simpa [←exp_add] using mul_le_mul_of_nonneg_left (add_one_le_exp (b-a)) (exp_nonneg a)
  constructor
  --> ⊢ -(nn D + nn k * r) ≤ rexp x - (nn k + nn D + nn k * L)
  · have : nn k*(x-c+1) ≤ exp x := by
      rcases le_total 0 (x-c+1) with q|q
      --> q : 0 ≤ x - c + 1
      · exact (mul_le_mul_of_nonneg_right a0 q).trans (tg _ _)
      --> q : x - c + 1 ≤ 0
      · exact (mul_nonpos_of_nonneg_of_nonpos k0 q).trans (exp_nonneg _)
    linarith [mul_le_mul_of_nonneg_left h.1 k0]
  --> ⊢ rexp x - (nn k + nn D + nn k * L) ≤ nn D + nn k * r
  have := mul_le_mul_of_nonneg_left h.2 k0
  --> this : nn k * (x - (c + L)) ≤ nn k * r
  rcases le_total (nn k) (exp x) with q|q
  --> q : nn k ≤ rexp x
  · linarith [tg x (c+(n+r)),mul_le_mul_of_nonneg_left q (by linarith : 0≤c+(n+r)-x)]
  --> q : rexp x ≤ nn k
  · linarith [tg x (c-(n+r)),mul_le_mul_of_nonneg_left q (by linarith : 0≤x-c+(n+r))]
lemma cell_ok {n m w : ℕ} (hn : n<6*nT) (hm : m<5) (w0 : 0<w) (hw : w<256) {t : ℝ} (t0 : 0≤t) (t1 : t≤1) :
    (1-t)*KD n m w+t*KD n m (w+1)-1099511627776 ≤ 1073741824*((t/256+w/256)*∑ d ∈ range 15, PC n m d*(t/256+w/256)^d) := by
  have h := F.1.2.1 n hn m hm (w-1) (by omega)
  --> h : 0 ≤ cell n m (w - 1 + 1)
  rw [Nat.sub_add_cancel w0] at h
  --> h : 0 ≤ cell n m w
  unfold cell at h; extract_lets b at h
  --> b : ℕ → ℝ
  --> h : 0 ≤ min (b 0 - (↑(KD n m w) - 1099511627776) / 1073741824) (∑ e ∈ range 16, b e - (↑(KD n m (w + 1)) - 1099511627776) / 1073741824) - ∑ e ∈ range 16, |b e| * ↑(e - 1) / 4
  have e : (t/256+w/256)*∑ d ∈ range 15, PC n m d*(t/256+w/256)^d = ∑ e ∈ range 16, b e*t^e := by
    simp only [b,sum_mul,mul_sum]; rw [sum_comm]
    --> ⊢ ∑ i ∈ range 15, (t / 256 + ↑w / 256) * (PC n m i * (t / 256 + ↑w / 256) ^ i) = ∑ y ∈ range 15, ∑ x ∈ range 16, PC n m y * ((1 / 256) ^ x * (↑w / 256) ^ (y + 1 - x) * ↑((y + 1).choose x)) * t ^ x
    refine sum_congr rfl fun d hd => ?_
    --> d : ℕ;  hd : d ∈ range 15
    --> ⊢ (t / 256 + ↑w / 256) * (PC n m d * (t / 256 + ↑w / 256) ^ d) = ∑ x ∈ range 16, PC n m d * ((1 / 256) ^ x * (↑w / 256) ^ (d + 1 - x) * ↑((d + 1).choose x)) * t ^ x
    rw [mul_left_comm,←pow_succ',add_pow,mul_sum,sum_subset (s₂:=range 16) (range_mono (by have := mem_range.1 hd; /-> this : d < 15  ⊢ d + 1 + 1 ≤ 16 -/ omega))]
    --> ⊢ ∑ x ∈ range 16, PC n m d * ((t / 256) ^ x * (↑w / 256) ^ (d + 1 - x) * ↑((d + 1).choose x)) = …
    · exact sum_congr rfl fun e _ => by rw [div_eq_mul_one_div t,mul_pow]; /-> e : ℕ;  x✝ : e ∈ range 16  ⊢ PC n m d * (t ^ e * (1 / 256) ^ e * (↑w / 256) ^ (d + 1 - e) * ↑((d + 1).choose e)) = PC n m d * ((1 / 256) ^ e * (↑w / 256) ^ (d + 1 - e) * ↑((d + 1).choose e)) * t ^ e -/ ring
    --> ⊢ ∀ x ∈ range 16, x ∉ range (d + 1 + 1) → PC n m d * ((t / 256) ^ x * (↑w / 256) ^ (d + 1 - x) * ↑((d + 1).choose x)) = 0
    · intro e _ k; /-> e : ℕ;  a✝ : e ∈ range 16;  k : e ∉ range (d + 1 + 1)  ⊢ PC n m d * ((t / 256) ^ e * (↑w / 256) ^ (d + 1 - e) * ↑((d + 1).choose e)) = 0 -/ simp [Nat.choose_eq_zero_of_lt (show d+1<e by simp at k; /-> k : d + 1 < e -/ omega)]
  rw [sub_nonneg,le_min_iff] at h
  --> h : … ≤ b 0 - (↑(KD n m w) - 1099511627776) / 1073741824 ∧ ∑ e ∈ range 16, |b e| * ↑(e - 1) / 4 ≤ ∑ e ∈ range 16, b e - (↑(KD n m (w + 1)) - 1099511627776) / 1073741824
  rw [e]; /-> ⊢ (1 - t) * ↑(KD n m w) + t * ↑(KD n m (w + 1)) - 1099511627776 ≤ 1073741824 * ∑ e ∈ range 16, b e * t ^ e -/ linarith [chord b t0 t1 15,mul_le_mul_of_nonneg_left h.2 t0,mul_le_mul_of_nonneg_left h.1 (sub_nonneg.2 t1)]
structure Iv (i j : ℕ) (r s : ℝ) : Prop where
  l : i<j
  j1 : j≤256
  r0 : 0≤r
  a : i ≤ 2560/(r+10)
  b : 2560/(r+10) ≤ j
  e : i≠0 → s=r
lemma ck_ok {i j r s n m ap an bp bn} (I : Iv i j r s) (hn : n<6*nT) (hm : m<5) (h : ck i j n m ap an bp bn=0) : vv ap an+vv bp bn*s ≤ PF n m r := by
  unfold ck at h
  --> h : (if i = 0 then bp - bn + (bn - bp) else 0) + ∑ w ∈ range (j + 1 - i), (ap * (i + w) + bp * 10 * (256 - (i + w)) + 1099511627776 - (an * (i + w) + bn * 10 * (256 - (i + w)) + KD n m (i + w))) = 0
  have h0 : i=0 → bp=bn := fun e => by have := z1 h; rw [if_pos e] at this; /-> e : i = 0;  this : bp - bn + (bn - bp) = 0  ⊢ bp = bn -/ omega
  have h1 (w : ℕ) (a : i≤w) (b : w≤j) : (ap:ℝ)*w+bp*10*(256-w)+1099511627776 ≤ an*w+bn*10*(256-w)+KD n m w := by
    have := Nat.le_of_sub_eq_zero (sum_eq_zero_iff.1 (z2 h) (w-i) (by simp; /-> ⊢ w - i < j + 1 - i -/ omega))
    --> this : ap * (i + (w - i)) + bp * 10 * (256 - (i + (w - i))) + 1099511627776 ≤ an * (i + (w - i)) + bn * 10 * (256 - (i + (w - i))) + KD n m (i + (w - i))
    rw [Nat.add_sub_cancel' a,←Nat.cast_le (α:=ℝ)] at this; push_cast [b.trans I.j1] at this; /-> this : ↑ap * ↑w + ↑bp * 10 * (256 - ↑w) + 1099511627776 ≤ ↑an * ↑w + ↑bn * 10 * (256 - ↑w) + ↑(KD n m w) -/ exact this
  obtain ⟨w,a,b,c,d⟩ := cover I.l I.a I.b
  --> w : ℕ;  a : i ≤ w;  b : w < j;  c : ↑w ≤ 2560 / (r + 10);  d : 2560 / (r + 10) ≤ ↑w + 1
  have r0 := I.r0
  --> r0 : 0 ≤ r
  rcases w.eq_zero_or_pos with rfl|w0
  --> a : i ≤ 0;  b : 0 < j;  c : ↑0 ≤ 2560 / (r + 10);  d : 2560 / (r + 10) ≤ ↑0 + 1
  · have k := h1 1 (by omega) b; have f := F.1.2.2.1 n hn m hm
    --> k : ↑ap * ↑1 + ↑bp * 10 * (256 - ↑1) + 1099511627776 ≤ ↑an * ↑1 + ↑bn * 10 * (256 - ↑1) + ↑(KD n m 1)
    --> f : (↑(KD n m 1) - 1099511627776) / 4194304 ≤ PC n m 0 - ∑ d ∈ range 14, |PC n m (d + 1)| * (1 / 256) ^ (d + 1)
    rw [h0 (by omega)] at k ⊢
    --> k : ↑ap * ↑1 + ↑bn * 10 * (256 - ↑1) + 1099511627776 ≤ ↑an * ↑1 + ↑bn * 10 * (256 - ↑1) + ↑(KD n m 1)
    --> ⊢ vv ap an + vv bn bn * s ≤ PF n m r
    have : 0 ≤ ∑ d ∈ range 14, (PC n m (d+1)*(10/(r+10))^(d+1)+|PC n m (d+1)| *(1/256)^(d+1)) := sum_nonneg fun e _ => by
      --> e : ℕ;  x✝ : e ∈ range 14
      --> ⊢ 0 ≤ PC n m (e + 1) * (10 / (r + 10)) ^ (e + 1) + |PC n m (e + 1)| * (1 / 256) ^ (e + 1)
      have : |(10/(r+10))^(e+1)| ≤ (1/256)^(e+1) := by
        rw [abs_of_nonneg (by positivity)]; /-> ⊢ (10 / (r + 10)) ^ (e + 1) ≤ (1 / 256) ^ (e + 1) -/ exact pow_le_pow_left₀ (by positivity) (by push_cast at d; linear_combination d/256) _
      linarith [flo (fm (le_refl |PC n m (e+1)|) this)]
    rw [sum_add_distrib] at this; rw [PF,sum_range_succ']; simp only [vv,S1]; push_cast at k; /-> this : 0 ≤ ∑ x ∈ range 14, PC n m (x + 1) * (10 / (r + 10)) ^ (x + 1) + ∑ x ∈ range 14, |PC n m (x + 1)| * (1 / 256) ^ (x + 1);  k : ↑ap * 1 + ↑bn * 10 * (256 - 1) + 1099511627776 ≤ ↑an * 1 + ↑bn * 10 * (256 - 1) + ↑(KD n m 1)  ⊢ (↑ap - ↑an) / 4194304 + (↑bn - ↑bn) / 4194304 * s ≤ ∑ k ∈ range 14, PC n m (k + 1) * (10 / (r + 10)) ^ (k + 1) + PC n m 0 * (10 / (r + 10)) ^ 0 -/ linarith
  --> w0 : w > 0
  have e : vv bp bn*s=vv bp bn*r := by
    by_cases z : i=0
    --> z : i = 0
    · simp [vv,h0 z]
    --> z : ¬i = 0
    · rw [I.e z]
  obtain ⟨t,ht⟩ : ∃ t, t=2560/(r+10)-w := ⟨_,rfl⟩
  have t0 : 0≤t := by linarith
  have t1 : t≤1 := by linarith
  have k := cell_ok hn hm w0 (b.trans_le I.j1) t0 t1
  --> k : (1 - t) * ↑(KD n m w) + t * ↑(KD n m (w + 1)) - 1099511627776 ≤ 1073741824 * ((t / 256 + ↑w / 256) * ∑ d ∈ range 15, PC n m d * (t / 256 + ↑w / 256) ^ d)
  have v : 10/(r+10)=t/256+w/256 := by rw [ht]; /-> ⊢ 10 / (r + 10) = (2560 / (r + 10) - ↑w) / 256 + ↑w / 256 -/ ring
  have q : (t/256+w/256)*(r+10)*(bp-bn)=10*(bp-bn) := by rw [←v]; /-> ⊢ 10 / (r + 10) * (r + 10) * (↑bp - ↑bn) = 10 * (↑bp - ↑bn) -/ field_simp
  rw [e,PF,v]; apply le_of_mul_le_mul_left _ (by positivity : 0<t/256+w/256)
  --> ⊢ (t / 256 + ↑w / 256) * (vv ap an + vv bp bn * r) ≤ (t / 256 + ↑w / 256) * ∑ d ∈ range 15, PC n m d * (t / 256 + ↑w / 256) ^ d
  have k1 := mul_le_mul_of_nonneg_left (h1 (w+1) (by omega) b) t0
  --> k1 : t * (↑ap * ↑(w + 1) + ↑bp * 10 * (256 - ↑(w + 1)) + 1099511627776) ≤ t * (↑an * ↑(w + 1) + ↑bn * 10 * (256 - ↑(w + 1)) + ↑(KD n m (w + 1)))
  simp only [vv,S1]; push_cast at k1
  --> k1 : t * (↑ap * (↑w + 1) + ↑bp * 10 * (256 - (↑w + 1)) + 1099511627776) ≤ t * (↑an * (↑w + 1) + ↑bn * 10 * (256 - (↑w + 1)) + ↑(KD n m (w + 1)))
  --> ⊢ (t / 256 + ↑w / 256) * ((↑ap - ↑an) / 4194304 + (↑bp - ↑bn) / 4194304 * r) ≤ …
  linarith [mul_le_mul_of_nonneg_left (h1 w a b.le) (sub_nonneg.2 t1)]
lemma ck2_ok {i j r s n m a b e} (I : Iv i j r s) (hn : n<6*nT) (hm : m=0 ∨ m=2) (h : ck2 i j n m a b e=0) : |PF n m r-(vv a 2147483648+vv b 2147483648*s)| ≤ nn e := by
  unfold ck2 at h
  --> h : ck i j n m a (2147483648 + e) b 2147483648 + ck i j n (m + 1) 2147483648 (a + e) 2147483648 b = 0
  have A := ck_ok I hn (by omega) (z1 h); have B := ck_ok I hn (by omega) (z2 h)
  --> A : vv a (2147483648 + e) + vv b 2147483648 * s ≤ PF n m r
  --> B : vv 2147483648 (a + e) + vv 2147483648 b * s ≤ PF n (m + 1) r
  have : PF n (m+1) r = -PF n m r := by rcases hm with rfl|rfl <;> simp [PF,PC]
  simp only [vv,nn,S1,abs_le] at *; push_cast at A B ⊢; /-> A : (↑a - (2147483648 + ↑e)) / 4194304 + (↑b - 2147483648) / 4194304 * s ≤ PF n m r;  B : (2147483648 - (↑a + ↑e)) / 4194304 + (2147483648 - ↑b) / 4194304 * s ≤ PF n (m + 1) r  ⊢ -(↑e / 4194304) ≤ PF n m r - ((↑a - 2147483648) / 4194304 + (↑b - 2147483648) / 4194304 * s) ∧ PF n m r - ((↑a - 2147483648) / 4194304 + (↑b - 2147483648) / 4194304 * s) ≤ ↑e / 4194304 -/ constructor <;> linarith
lemma tb_ok {u a b : ℕ} {c h r d : ℝ} (B : Bx u c h r d) (r1 : Rn S1 c a) (r2 : Rn S1 h b) : Tb (ilo u a b) (ihi (ilo u a b) a b) r (c+d) := by
  have r0 := B.p.trans B.3; have e1 := r1.1; have e2 := r2.1; rw [S1] at e1 e2
  --> r0 : 0 ≤ r;  e1 : c = ↑a / 4194304;  e2 : h = ↑b / 4194304
  have i1 : ilo u a b≤255 := by unfold ilo; /-> ⊢ (if u = 0 then min 255 (10737418240 / (a + b + 41943040)) else 0) ≤ 255 -/ split_ifs <;> simp
  have I : Iv (ilo u a b) (ihi (ilo u a b) a b) r (c+d) := by
    refine ⟨by unfold ihi; omega,by unfold ihi; omega,r0,?_,?_,fun z => (B.4 (by by_contra k; simp [ilo,k] at z)).symm⟩
    --> ⊢ ↑(ilo u a b) ≤ 2560 / (r + 10)
    · unfold ilo; split_ifs with z
      --> z : u = 0  ⊢ ↑(min 255 (10737418240 / (a + b + 41943040))) ≤ 2560 / (r + 10)
      · refine (Nat.cast_le.2 (min_le_right _ _)).trans (Nat.cast_div_le.trans ?_)
        --> ⊢ ↑10737418240 / ↑(a + b + 41943040) ≤ 2560 / (r + 10)
        push_cast; rw [div_le_div_iff₀ (by positivity) (by positivity)]; /-> ⊢ 10737418240 * (r + 10) ≤ 2560 * (↑a + ↑b + 41943040) -/ linarith [B.4 z,fhi B.1]
      --> z : ¬u = 0  ⊢ ↑0 ≤ 2560 / (r + 10)
      · push_cast; /-> ⊢ 0 ≤ 2560 / (r + 10) -/ positivity
    --> ⊢ 2560 / (r + 10) ≤ ↑(ihi (ilo u a b) a b)
    · have l : b≤a := by have := B.2; /-> this : h ≤ c -/ exact_mod_cast (by linarith : (b:ℝ)≤a)
      unfold ihi; push_cast; apply le_min
      --> ⊢ 2560 / (r + 10) ≤ 256
      · rw [div_le_iff₀ (by positivity)]; /-> ⊢ 2560 ≤ 256 * (r + 10) -/ linarith
      --> ⊢ 2560 / (r + 10) ≤ max ↑(ilo u a b) ↑(10737418240 / (a - b + 41943040)) + 1
      have := (dv 10737418240 (a-b+41943040) (by omega)).2
      --> this : ↑10737418240 ≤ ↑(a - b + 41943040) * (↑(10737418240 / (a - b + 41943040)) + 1)
      refine le_trans ?_ (add_le_add (le_max_right _ _) le_rfl)
      --> ⊢ 2560 / (r + 10) ≤ ↑(10737418240 / (a - b + 41943040)) + 1
      generalize 10737418240/(a-b+41943040)=q at *
      --> q : ℕ;  this : ↑10737418240 ≤ ↑(a - b + 41943040) * (↑q + 1)  ⊢ 2560 / (r + 10) ≤ ↑q + 1
      rw [div_le_iff₀ (by positivity)]; push_cast [l] at this
      --> this : 10737418240 ≤ (↑a - ↑b + 41943040) * (↑q + 1)  ⊢ 2560 ≤ (↑q + 1) * (r + 10)
      linarith [mul_nonneg (by positivity : (0:ℝ)≤q+1) (by linarith [B.3,flo B.1] : 0≤r*4194304-a+b)]
  intro n hn
  --> n : ℕ;  hn : n < 6 * nT  ⊢ (long)
  have h := (F.1.2.2.2.1 _ (Nat.lt_succ_of_le i1) _ (Nat.lt_succ_of_le I.j1) n hn).resolve_left I.l.not_ge
  --> B : Bx u c h✝ r d;  r2 : Rn S1 h✝ b;  e2 : h✝ = ↑b / 4194304
  --> h : ck3 (ilo u a b) (ihi (ilo u a b) a b) n = 0  ⊢ (long)
  unfold ck3 at h
  exact ⟨ck2_ok I hn (by simp) (z1 (z1 h)),ck2_ok I hn (by simp) (z2 (z1 h)),ck_ok I hn (by simp) (z2 h)⟩
attribute [irreducible] nn vv PF rt
end Fx
end

noncomputable section
namespace Fx
open Real Numerics
set_option maxRecDepth 20000
set_option maxHeartbeats 4000000
open Lean Elab Tactic Meta in
elab "opq" : tactic => withMainContext do
  let g ← getMainGoal
  let mut c ← getLCtx
  for d in ← getLCtx do
    if d.isLet then c := c.modifyLocalDecl d.fvarId fun _ => .cdecl d.index d.fvarId d.userName d.type .default d.kind
  let n ← mkFreshExprMVarAt c (← getLocalInstances) (← g.getType) .syntheticOpaque
  g.assign n
  replaceMainGoal [n.mvarId!]
open Lean Elab Tactic Meta in
elab "ud " h:ident : tactic => withMainContext do
  let f ← getFVarId h
  let t := (← instantiateMVars (← f.getType)).consumeMData
  let l := t.appFn!.appArg!
  let v := (← getConstInfo l.getAppFn.constName!).value!
  replaceMainGoal [← (← getMainGoal).replaceLocalDeclDefEq f (mkApp2 t.appFn!.appFn! (v.beta l.getAppArgs) t.appArg!)]
variable [FA]
lemma fin_ok {h0 h1 h2 h3 h4 h5 h6 : ℕ} {xh0 xh1 xh2 xh3 xh4 xh5 xh6 : ℝ} (rh0 : Rn S1 xh0 h0 ) (rh1 : Rn S1 xh1 h1 ) (rh2 : Rn S1 xh2 h2 ) (rh3 : Rn S1 xh3 h3 ) (rh4 : Rn S1 xh4 h4 ) (rh5 : Rn S1 xh5 h5 ) (rh6 : Rn S1 xh6 h6 ) {d0 d1 d2 d3 d4 d5 d6 : ℝ} (hd0 : |d0| ≤ xh0) (hd1 : |d1| ≤ xh1) (hd2 : |d2| ≤ xh2) (hd3 : |d3| ≤ xh3) (hd4 : |d4| ≤ xh4) (hd5 : |d5| ≤ xh5) (hd6 : |d6| ≤ xh6) {Gcp Gcn Gg0p Gg0n Gg1p Gg1n Gg2p Gg2n Gg3p Gg3n Gg4p Gg4n Gg5p Gg5n Gg6p Gg6n bad : ℕ} {xGc xGg0 xGg1 xGg2 xGg3 xGg4 xGg5 xGg6 : ℝ} (rGc : Rp S2 xGc Gcp Gcn) (rGg0 : Rp S2 xGg0 Gg0p Gg0n) (rGg1 : Rp S2 xGg1 Gg1p Gg1n) (rGg2 : Rp S2 xGg2 Gg2p Gg2n) (rGg3 : Rp S2 xGg3 Gg3p Gg3n) (rGg4 : Rp S2 xGg4 Gg4p Gg4n) (rGg5 : Rp S2 xGg5 Gg5p Gg5n) (rGg6 : Rp S2 xGg6 Gg6p Gg6n) {G : ℝ} (hG : xGc+(xGg0*d0+xGg1*d1+xGg2*d2+xGg3*d3+xGg4*d4+xGg5*d5+xGg6*d6) ≤ G) (H : fin Gcp Gcn Gg0p Gg0n Gg1p Gg1n Gg2p Gg2n Gg3p Gg3n Gg4p Gg4n Gg5p Gg5n Gg6p Gg6n bad h0 h1 h2 h3 h4 h5 h6 = 0) : 0 ≤ G := by
  ud H
  extract_lets -merge v1 v2 v4 v5 v7 v8 v10 v11 v13 v14 v16 v17 v19 v20 v22 v23 v25 v26 v28 v29 v31 v32 v34 v35 v37 v38 v40 v41 v43 at H
  --> v1 v2 v4 v5 v7 v8 v10 v11 v13 v14 v16 v17 v19 v20 v22 v23 v25 v26 v28 v29 v31 v32 v34 v35 v37 v38 v40 v41 v43 : ℕ
  --> H : (if bad = 0 then v43 * 4194304 + Gcn - Gcp else 1125899906842624) = 0
  have e3 : Rp S2 _ v1 v2 := rGg0
  --> e3 : Rp S2 xGg0 v1 v2
  have e6 : |_-(vv v4 v5)| ≤ nn 1 := rdp e3
  --> e6 : |xGg0 - vv v4 v5| ≤ nn 1
  have e9 : Rp S2 _ v7 v8 := rGg1
  --> e9 : Rp S2 xGg1 v7 v8
  have e12 : |_-(vv v10 v11)| ≤ nn 1 := rdp e9
  --> e12 : |xGg1 - vv v10 v11| ≤ nn 1
  have e15 : Rp S2 _ v13 v14 := rGg2
  --> e15 : Rp S2 xGg2 v13 v14
  have e18 : |_-(vv v16 v17)| ≤ nn 1 := rdp e15
  --> e18 : |xGg2 - vv v16 v17| ≤ nn 1
  have e21 : Rp S2 _ v19 v20 := rGg3
  --> e21 : Rp S2 xGg3 v19 v20
  have e24 : |_-(vv v22 v23)| ≤ nn 1 := rdp e21
  --> e24 : |xGg3 - vv v22 v23| ≤ nn 1
  have e27 : Rp S2 _ v25 v26 := rGg4
  --> e27 : Rp S2 xGg4 v25 v26
  have e30 : |_-(vv v28 v29)| ≤ nn 1 := rdp e27
  --> e30 : |xGg4 - vv v28 v29| ≤ nn 1
  have e33 : Rp S2 _ v31 v32 := rGg5
  --> e33 : Rp S2 xGg5 v31 v32
  have e36 : |_-(vv v34 v35)| ≤ nn 1 := rdp e33
  --> e36 : |xGg5 - vv v34 v35| ≤ nn 1
  have e39 : Rp S2 _ v37 v38 := rGg6
  --> e39 : Rp S2 xGg6 v37 v38
  have e42 : |_-(vv v40 v41)| ≤ nn 1 := rdp e39
  --> e42 : |xGg6 - vv v40 v41| ≤ nn 1
  have e44 : _ ≤ (nn v43) := upn (ann (ann (ann (ann (ann (ann (ann (mnn (rn (v4+v5)) rh0) (mnn (rn (v10+v11)) rh1)) (mnn (rn (v16+v17)) rh2)) (mnn (rn (v22+v23)) rh3)) (mnn (rn (v28+v29)) rh4)) (mnn (rn (v34+v35)) rh5)) (mnn (rn (v40+v41)) rh6)) (ann (ann (ann (ann (ann (ann (mnn (rn 1) rh0) (mnn (rn 1) rh1)) (mnn (rn 1) rh2)) (mnn (rn 1) rh3)) (mnn (rn 1) rh4)) (mnn (rn 1) rh5)) (mnn (rn 1) rh6)))
  --> e44 : nn (v4 + v5) * xh0 + nn (v10 + v11) * xh1 + nn (v16 + v17) * xh2 + nn (v22 + v23) * xh3 + nn (v28 + v29) * xh4 + nn (v34 + v35) * xh5 + nn (v40 + v41) * xh6 + (nn 1 * xh0 + nn 1 * xh1 + nn 1 * xh2 + nn 1 * xh3 + nn 1 * xh4 + nn 1 * xh5 + nn 1 * xh6) ≤ nn v43
  have e45 : abs (_) ≤ (nn v43) := le_trans (fa (fa (fa (fa (fa (fa (fa (fm (abp (rv v4 v5)) hd0) (fm (abp (rv v10 v11)) hd1)) (fm (abp (rv v16 v17)) hd2)) (fm (abp (rv v22 v23)) hd3)) (fm (abp (rv v28 v29)) hd4)) (fm (abp (rv v34 v35)) hd5)) (fm (abp (rv v40 v41)) hd6)) (fa (fa (fa (fa (fa (fa (fm e6 hd0) (fm e12 hd1)) (fm e18 hd2)) (fm e24 hd3)) (fm e30 hd4)) (fm e36 hd5)) (fm e42 hd6))) e44
  --> e45 : |vv v4 v5 * d0 + vv v10 v11 * d1 + vv v16 v17 * d2 + vv v22 v23 * d3 + vv v28 v29 * d4 + vv v34 v35 * d5 + vv v40 v41 * d6 + ((xGg0 - vv v4 v5) * d0 + (xGg1 - vv v10 v11) * d1 + (xGg2 - vv v16 v17) * d2 + (xGg3 - vv v22 v23) * d3 + (xGg4 - vv v28 v29) * d4 + (xGg5 - vv v34 v35) * d5 + (xGg6 - vv v40 v41) * d6)| ≤ nn v43
  opq; linear_combination vio (snp (lfn (rn v43)) rGc) (gd H).2+flo e45+hG
lemma fin_b {Gcp Gcn Gg0p Gg0n Gg1p Gg1n Gg2p Gg2n Gg3p Gg3n Gg4p Gg4n Gg5p Gg5n Gg6p Gg6n bad h0 h1 h2 h3 h4 h5 h6 : ℕ} (H : fin Gcp Gcn Gg0p Gg0n Gg1p Gg1n Gg2p Gg2n Gg3p Gg3n Gg4p Gg4n Gg5p Gg5n Gg6p Gg6n bad h0 h1 h2 h3 h4 h5 h6 = 0) : bad=0 := by
  ud H
  extract_lets -merge at H
  --> H : (if bad = 0 then v43✝ * 4194304 + Gcn - Gcp else 1125899906842624) = 0
  exact (gd H).1
structure TK (K : ℕ → ℕ → ℕ → ℕ → ℕ → ℕ → ℕ → ℕ → ℕ → ℕ → ℕ → ℕ → ℕ → ℕ → ℕ → ℕ → ℕ → ℕ → ℕ → ℕ → ℕ → ℕ → ℕ → ℕ → ℕ → ℕ → ℕ → ℕ → ℕ → ℕ → ℕ → ℕ → ℕ → ℕ → ℕ → ℕ → ℕ → ℕ → ℕ → ℕ → ℕ → ℕ → ℕ → ℕ → ℕ → ℕ → ℕ → ℕ → ℕ → ℕ → ℕ → ℕ → ℕ → ℕ → ℕ → ℕ → ℕ → ℕ → ℕ → ℕ → ℕ → ℕ → ℕ → ℕ → ℕ → ℕ → ℕ → ℕ → ℕ → ℕ → ℕ → ℕ → ℕ → ℕ → ℕ → ℕ → ℕ → ℕ → ℕ → ℕ → ℕ → ℕ → ℕ → ℕ → ℕ → ℕ → ℕ → ℕ → ℕ → ℕ → ℕ → ℕ → ℕ → ℕ → ℕ → ℕ → ℕ → ℕ → ℕ → ℕ → ℕ → ℕ → ℕ → ℕ → ℕ → ℕ → ℕ → ℕ → ℕ → ℕ → ℕ → ℕ → ℕ → ℕ → ℕ → ℕ → ℕ → ℕ → ℕ → ℕ → ℕ → ℕ → ℕ → ℕ → ℕ → ℕ → ℕ → ℕ → ℕ → ℕ → ℕ → ℕ → ℕ → ℕ → ℕ → ℕ → ℕ → ℕ → ℕ → ℕ → ℕ → ℕ → ℕ → ℕ → ℕ → ℕ → ℕ → ℕ → ℕ → ℕ → ℕ → ℕ → ℕ → ℕ → ℕ → ℕ → ℕ → ℕ → ℕ → ℕ → ℕ → ℕ) : Prop where
  b : ∀ {k Gcp Gcn Gg0p Gg0n Gg1p Gg1n Gg2p Gg2n Gg3p Gg3n Gg4p Gg4n Gg5p Gg5n Gg6p Gg6n bad h0 h1 h2 h3 h4 h5 h6 rc0 rc1 rc2 rc3 rc4 rc5 ha0 ha1 ha2 ha3 ha4 ha5 scp scn sg0p sg0n sg1p sg1n sg2p sg2n sg3p sg3n sg4p sg4n sg5p sg5n u0 u1 u2 u3 u4 u5 C0p C0n C1p C1n C2p C2n C3p C3n C4p C4n C5p C5n C6p C6n C7p C7n C8p C8n C9p C9n C10p C10n C11p C11n cg0_0 cg0_1 cg0_2 cg1_0 cg1_1 cg1_2 cg2_0 cg2_1 cg2_2 cg3_0 cg3_1 cg3_2 cg4_0 cg4_1 cg4_2 cg5_0 cg5_1 cg5_2 cg6_0 cg6_1 cg6_2 cg7_0 cg7_1 cg7_2 cg8_0 cg8_1 cg8_2 cg9_0 cg9_1 cg9_2 cg10_0 cg10_1 cg10_2 cg11_0 cg11_1 cg11_2 cr0 cr1 cr2 cr3 cr4 cr5 cr6 cr7 cr8 cr9 cr10 cr11 cR0 cR1 cR2 cR3 cR4 cR5 cR6 cR7 cR8 cR9 cR10 cR11 ezp ezn sl0 sl1 sl2 sl3 sl4 sl5 i0 j0 i1 j1 i2 j2 i3 j3 i4 j4 i5 j5 : ℕ}, K k Gcp Gcn Gg0p Gg0n Gg1p Gg1n Gg2p Gg2n Gg3p Gg3n Gg4p Gg4n Gg5p Gg5n Gg6p Gg6n bad h0 h1 h2 h3 h4 h5 h6 rc0 rc1 rc2 rc3 rc4 rc5 ha0 ha1 ha2 ha3 ha4 ha5 scp scn sg0p sg0n sg1p sg1n sg2p sg2n sg3p sg3n sg4p sg4n sg5p sg5n u0 u1 u2 u3 u4 u5 C0p C0n C1p C1n C2p C2n C3p C3n C4p C4n C5p C5n C6p C6n C7p C7n C8p C8n C9p C9n C10p C10n C11p C11n cg0_0 cg0_1 cg0_2 cg1_0 cg1_1 cg1_2 cg2_0 cg2_1 cg2_2 cg3_0 cg3_1 cg3_2 cg4_0 cg4_1 cg4_2 cg5_0 cg5_1 cg5_2 cg6_0 cg6_1 cg6_2 cg7_0 cg7_1 cg7_2 cg8_0 cg8_1 cg8_2 cg9_0 cg9_1 cg9_2 cg10_0 cg10_1 cg10_2 cg11_0 cg11_1 cg11_2 cr0 cr1 cr2 cr3 cr4 cr5 cr6 cr7 cr8 cr9 cr10 cr11 cR0 cR1 cR2 cR3 cR4 cR5 cR6 cR7 cR8 cR9 cR10 cR11 ezp ezn sl0 sl1 sl2 sl3 sl4 sl5 i0 j0 i1 j1 i2 j2 i3 j3 i4 j4 i5 j5 = 0 → bad=0
  ok : ∀ {h0 h1 h2 h3 h4 h5 h6 rc0 rc1 rc2 rc3 rc4 rc5 ha0 ha1 ha2 ha3 ha4 ha5 scp scn sg0p sg0n sg1p sg1n sg2p sg2n sg3p sg3n sg4p sg4n sg5p sg5n u0 u1 u2 u3 u4 u5 : ℕ} {xh0 xh1 xh2 xh3 xh4 xh5 xh6 xrc0 xrc1 xrc2 xrc3 xrc4 xrc5 xha0 xha1 xha2 xha3 xha4 xha5 xsc xsg0 xsg1 xsg2 xsg3 xsg4 xsg5 : ℝ} (rh0 : Rn S1 xh0 h0 ) (rh1 : Rn S1 xh1 h1 ) (rh2 : Rn S1 xh2 h2 ) (rh3 : Rn S1 xh3 h3 ) (rh4 : Rn S1 xh4 h4 ) (rh5 : Rn S1 xh5 h5 ) (rh6 : Rn S1 xh6 h6 ) (rrc0 : Rn S1 xrc0 rc0 ) (rrc1 : Rn S1 xrc1 rc1 ) (rrc2 : Rn S1 xrc2 rc2 ) (rrc3 : Rn S1 xrc3 rc3 ) (rrc4 : Rn S1 xrc4 rc4 ) (rrc5 : Rn S1 xrc5 rc5  … (7166 more characters)
open Lean Elab Term in
elab "termBody% " k:term:max : term => do
  let k ← elabTerm k none
  let env ← getEnv
  return (← getConstInfo ``Numerics.term1).value!.replace fun e => if e.isConstOf ``Numerics.term0 then some k else
    match e.getAppFn with
    | .const n _ => if n.toString.startsWith "Numerics.hp" then (env.find? n).map fun c => c.value!.beta e.getAppArgs else none
    | _ => none
open Lean Elab Tactic Meta in
elab "krfl" : tactic => withMainContext do
  let g ← getMainGoal
  g.assign (← mkEqRefl (← instantiateMVars (← g.getType)).consumeMData.appFn!.appArg!)
lemma tk0 : TK term0 := by
  constructor <;> intros <;> rename_i H <;> exact absurd H Nat.one_ne_zero
lemma cf {K L : ℕ → ℕ → ℕ → ℕ → ℕ → ℕ → ℕ → ℕ → ℕ → ℕ → ℕ → ℕ → ℕ → ℕ → ℕ → ℕ → ℕ → ℕ → ℕ → ℕ → ℕ → ℕ → ℕ → ℕ → ℕ → ℕ → ℕ → ℕ → ℕ → ℕ → ℕ → ℕ → ℕ → ℕ → ℕ → ℕ → ℕ → ℕ → ℕ → ℕ → ℕ → ℕ → ℕ → ℕ → ℕ → ℕ → ℕ → ℕ → ℕ → ℕ → ℕ → ℕ → ℕ → ℕ → ℕ → ℕ → ℕ → ℕ → ℕ → ℕ → ℕ → ℕ → ℕ → ℕ → ℕ → ℕ → ℕ → ℕ → ℕ → ℕ → ℕ → ℕ → ℕ → ℕ → ℕ → ℕ → ℕ → ℕ → ℕ → ℕ → ℕ → ℕ → ℕ → ℕ → ℕ → ℕ → ℕ → ℕ → ℕ → ℕ → ℕ → ℕ → ℕ → ℕ → ℕ → ℕ → ℕ → ℕ → ℕ → ℕ → ℕ → ℕ → ℕ → ℕ → ℕ → ℕ → ℕ → ℕ → ℕ → ℕ → ℕ → ℕ → ℕ → ℕ → ℕ → ℕ → ℕ → ℕ → ℕ → ℕ → ℕ → ℕ → ℕ → ℕ → ℕ → ℕ → ℕ → ℕ → ℕ → ℕ → ℕ → ℕ → ℕ → ℕ → ℕ → ℕ → ℕ → ℕ → ℕ → ℕ → ℕ → ℕ → ℕ → ℕ → ℕ → ℕ → ℕ → ℕ → ℕ → ℕ → ℕ → ℕ → ℕ → ℕ → ℕ → ℕ → ℕ → ℕ → ℕ → ℕ → ℕ → ℕ} (e : L = K) {k Gcp Gcn Gg0p Gg0n Gg1p Gg1n Gg2p Gg2n Gg3p Gg3n Gg4p Gg4n Gg5p Gg5n Gg6p Gg6n bad h0 h1 h2 h3 h4 h5 h6 rc0 rc1 rc2 rc3 rc4 rc5 ha0 ha1 ha2 ha3 ha4 ha5 scp scn sg0p sg0n sg1p sg1n sg2p sg2n sg3p sg3n sg4p sg4n sg5p sg5n u0 u1 u2 u3 u4 u5 C0p C0n C1p C1n C2p C2n C3p C3n C4p C4n C5p C5n C6p C6n C7p C7n C8p C8n C9p C9n C10p C10n C11p C11n cg0_0 cg0_1 cg0_2 cg1_0 cg1_1 cg1_2 cg2_0 cg2_1 cg2_2 cg3_0 cg3_1 cg3_2 cg4_0 cg4_1 cg4_2 cg5_0 cg5_1 cg5_2 cg6_0 cg6_1 cg6_2 cg7_0 cg7_1 cg7_2 cg8_0 cg8_1 cg8_2 cg9_0 cg9_1 cg9_2 cg10_0 cg10_1 cg10_2 cg11_0 cg11_1 cg11_2 cr0 cr1 cr2 cr3 cr4 cr5 cr6 cr7 cr8 cr9 cr10 cr11 cR0 cR1 cR2 cR3 cR4 cR5 cR6 cR7 cR8 cR9 cR10 cR11 ezp ezn sl0 sl1 sl2 sl3 sl4 sl5 i0 j0 i1 j1 i2 j2 i3 j3 i4 j4 i5 j5 : ℕ} (H : L k Gcp Gcn Gg0p Gg0n Gg1p Gg1n Gg2p Gg2n Gg3p Gg3n Gg4p Gg4n Gg5p Gg5n Gg6p Gg6n bad h0 h1 h2 h3 h4 h5 h6 rc0 rc1 rc2 rc3 rc4 rc5 ha0 ha1 ha2 ha3 ha4 ha5 scp scn sg0p sg0n sg1p sg1n sg2p sg2n sg3p sg3n sg4p sg4n sg5p sg5n u0 u1 u2 u3 u4 u5 C0p C0n C1p C1n C2p C2n C3p C3n C4p C4n C5p C5n C6p C6n C7p C7n C8p C8n C9p C9n C10p C10n C11p C11n cg0_0 cg0_1 cg0_2 cg1_0 cg1_1 cg1_2 cg2_0 cg2_1 cg2_2 cg3_0 cg3_1 cg3_2 cg4_0 cg4_1 cg4_2 cg5_0 cg5_1 cg5_2 cg6_0 cg6_1 cg6_2 cg7_0 cg7_1 cg7_2 cg8_0 cg8_1 cg8_2 cg9_0 cg9_1 cg9_2 cg10_0 cg10_1 cg10_2 cg11_0 cg11_1 cg11_2 cr0 cr1 cr2 cr3 cr4 cr5 cr6 cr7 cr8 cr9 cr10 cr11 cR0 cR1 cR2 cR3 cR4 cR5 cR6 cR7 cR8 cR9 cR10 cR11 ezp ezn sl0 sl1 sl2 sl3 sl4 sl5 i0 j0 i1 j1 i2 j2 i3 j3 i4 j4 i5 j5 = 0) : K k Gcp Gcn Gg0p Gg0n Gg1p Gg1n Gg2p Gg2n Gg3p Gg3n Gg4p Gg4n Gg5p Gg5n Gg6p Gg6n bad h0 h1 h2 h3 h4 h5 h6 rc0 rc1 rc2 rc3 rc4 rc5 ha0 ha1 ha2 ha3 ha4 ha5 scp scn sg0p sg0n sg1p sg1n sg2p sg2n sg3p sg3n sg4p sg4n sg5p sg5n u0 u1 u2 u3 u4 u5 C0p C0n C1p C1n C2p C2n C3p C3n C4p C4n C5p C5n C6p C6n C7p C7n C8p C8n C9p C9n C10p C10n C11p C11n cg0_0 cg0_1 cg0_2 cg1_0 cg1_1 cg1_2 cg2_0 cg2_1 cg2_2 cg3_0 cg3_1 cg3_2 cg4_0 cg4_1 cg4_2 cg5_0 cg5_1 cg5_2 cg6_0 cg6_1 cg6_2 cg7_0 cg7_1 cg7_2 cg8_0 cg8_1 cg8_2 cg9_0 cg9_1 cg9_2 cg10_0 cg10_1 cg10_2 cg11_0 cg11_1 cg11_2 cr0 cr1 cr2 cr3 cr4 cr5 cr6 cr7 cr8 cr9 cr10 cr11 cR0 cR1 cR2 cR3 cR4 cR5 cR6 cR7 cR8 cR9 cR10 cR11 ezp ezn sl0 sl1 sl2 sl3 sl4 sl5 i0 j0 i1 j1 i2 j2 i3 j3 i4 j4 i5 j5 = 0 := e ▸ H
lemma term_ok {K L} (ih : TK K) (eL : L = termBody% K) : TK L := by
  constructor
  · intro k Gcp Gcn Gg0p Gg0n Gg1p Gg1n Gg2p Gg2n Gg3p Gg3n Gg4p Gg4n Gg5p Gg5n Gg6p Gg6n bad h0 h1 h2 h3 h4 h5 h6 rc0 rc1 rc2 rc3 rc4 rc5 ha0 ha1 ha2 ha3 ha4 ha5 scp scn sg0p sg0n sg1p sg1n sg2p sg2n sg3p sg3n sg4p sg4n sg5p sg5n u0 u1 u2 u3 u4 u5 C0p C0n C1p C1n C2p C2n C3p C3n C4p C4n C5p C5n C6p C6n C7p C7n C8p C8n C9p C9n C10p C10n C11p C11n cg0_0 cg0_1 cg0_2 cg1_0 cg1_1 cg1_2 cg2_0 cg2_1 cg2_2 cg3_0 cg3_1 cg3_2 cg4_0 cg4_1 cg4_2 cg5_0 cg5_1 cg5_2 cg6_0 cg6_1 cg6_2 cg7_0 cg7_1 cg7_2 cg8_0 cg8_1 cg8_2 cg9_0 cg9_1 cg9_2 cg10_0 cg10_1 cg10_2 cg11_0 cg11_1 cg11_2 cr0 cr1 cr2 cr3 cr4 cr5 cr6 cr7 cr8 cr9 cr10 cr11 cR0 cR1 cR2 cR3 cR4 cR5 cR6 cR7 cR8 cR9 cR10 cR11 ezp ezn sl0 sl1 sl2 sl3 sl4 sl5 i0 j0 i1 j1 i2 j2 i3 j3 i4 j4 i5 j5 H
    replace H := cf eL H
    clear eL
    beta_reduce at H
    extract_lets -merge at H
    exact (gd H).1
  intro h0 h1 h2 h3 h4 h5 h6 rc0 rc1 rc2 rc3 rc4 rc5 ha0 ha1 ha2 ha3 ha4 ha5 scp scn sg0p sg0n sg1p sg1n sg2p sg2n sg3p sg3n sg4p sg4n sg5p sg5n u0 u1 u2 u3 u4 u5 xh0 xh1 xh2 xh3 xh4 xh5 xh6 xrc0 xrc1 xrc2 xrc3 xrc4 xrc5 xha0 xha1 xha2 xha3 xha4 xha5 xsc xsg0 xsg1 xsg2 xsg3 xsg4 xsg5 rh0 rh1 rh2 rh3 rh4 rh5 rh6 rrc0 rrc1 rrc2 rrc3 rrc4 rrc5 rha0 rha1 rha2 rha3 rha4 rha5 rsc rsg0 rsg1 rsg2 rsg3 rsg4 rsg5 d0 d1 d2 d3 d4 d5 d6 r0 r1 r2 r3 r4 r5 sb hd0 hd1 hd2 hd3 hd4 hd5 hd6 hb0 hb1 hb2 hb3 hb4 hb5 hsb C0p C0n C1p C1n C2p C2n C3p C3n C4p C4n C5p C5n C6p C6n C7p C7n C8p C8n C9p C9n C10p C10n C11p C11n cg0_0 cg0_1 cg0_2 cg1_0 cg1_1 cg1_2 cg2_0 cg2_1 cg2_2 cg3_0 cg3_1 cg3_2 cg4_0 cg4_1 cg4_2 cg5_0 cg5_1 cg5_2 cg6_0 cg6_1 cg6_2 cg7_0 cg7_1 cg7_2 cg8_0 cg8_1 cg8_2 cg9_0 cg9_1 cg9_2 cg10_0 cg10_1 cg10_2 cg11_0 cg11_1 cg11_2 cr0 cr1 cr2 cr3 cr4 cr5 cr6 cr7 cr8 cr9 cr10 cr11 cR0 cR1 cR2 cR3 cR4 cR5 cR6 cR7 cR8 cR9 cR10 cR11 ezp ezn sl0 sl1 sl2 sl3 sl4 sl5 i0 j0 i1 j1 i2 j2 i3 j3 i4 j4 i5 j5 xC0 xC1 xC2 xC3 xC4 xC5 xC6 xC7 xC8 xC9 xC10 xC11 xcg0_0 xcg0_1 xcg0_2 xcg1_0 xcg1_1 xcg1_2 xcg2_0 xcg2_1 xcg2_2 xcg3_0 xcg3_1 xcg3_2 xcg4_0 xcg4_1 xcg4_2 xcg5_0 xcg5_1 xcg5_2 xcg6_0 xcg6_1 xcg6_2 xcg7_0 xcg7_1 xcg7_2 xcg8_0 xcg8_1 xcg8_2 xcg9_0 xcg9_1 xcg9_2 xcg10_0 xcg10_1 xcg10_2 xcg11_0 xcg11_1 xcg11_2 xcr0 xcr1 xcr2 xcr3 xcr4 xcr5 xcr6 xcr7 xcr8 xcr9 xcr10 xcr11 xcR0 xcR1 xcR2 xcR3 xcR4 xcR5 xcR6 xcR7 xcR8 xcR9 xcR10 xcR11 xez xsl0 xsl1 xsl2 xsl3 xsl4 xsl5 rC0 rC1 rC2 rC3 rC4 rC5 rC6 rC7 rC8 rC9 rC10 rC11 rcg0_0 rcg0_1 rcg0_2 rcg1_0 rcg1_1 rcg1_2 rcg2_0 rcg2_1 rcg2_2 rcg3_0 rcg3_1 rcg3_2 rcg4_0 rcg4_1 rcg4_2 rcg5_0 rcg5_1 rcg5_2 rcg6_0 rcg6_1 rcg6_2 rcg7_0 rcg7_1 rcg7_2 rcg8_0 rcg8_1 rcg8_2 rcg9_0 rcg9_1 rcg9_2 rcg10_0 rcg10_1 rcg10_2 rcg11_0 rcg11_1 rcg11_2 rcr0 rcr1 rcr2 rcr3 rcr4 rcr5 rcr6 rcr7 rcr8 rcr9 rcr10 rcr11 rcR0 rcR1 rcR2 rcR3 rcR4 rcR5 rcR6 rcR7 rcR8 rcR9 rcR10 rcR11 rez rsl0 rsl1 rsl2 rsl3 rsl4 rsl5 co0 co1 co2 co3 co4 co5 co6 co7 co8 co9 co10 co11 z hc0 hC0 hc1 hC1 hc2 hC2 hc3 hC3 hc4 hC4 hc5 hC5 hc6 hC6 hc7 hC7 hc8 hC8 hc9 hC9 hc10 hC10 hc11 hC11 hz ht0 ht1 ht2 ht3 ht4 ht5  k hk Gcp Gcn Gg0p Gg0n Gg1p Gg1n Gg2p Gg2n Gg3p Gg3n Gg4p Gg4n Gg5p Gg5n Gg6p Gg6n bad xGc xGg0 xGg1 xGg2 xGg3 xGg4 xGg5 xGg6 rGc rGg0 rGg1 rGg2 rGg3 rGg4 rGg5 rGg6 G hG  H
  replace H := cf eL H
  clear eL
  beta_reduce at H
  extract_lets -merge v46 v47 v48 v49 v50 v51 v52 v53 v54 v55 v56 v57 v58 v60 v61 v63 v64 v66 v67 v69 v70 v72 v75 v78 v79 v81 v82 v83 v84 v85 v86 v87 v88 v89 v90 v91 v92 v93 v95 v96 v98 v99 v101 v102 v104 v105 v107 v110 v113 v114 v116 v117 v118 v119 v120 v121 v122 v123 v124 v125 v126 v127 v128 v130 v131 v133 v134 v136 v137 v139 v140 v142 v145 v148 v149 v151 v152 v153 v154 v155 v156 v157 v158 v159 v160 v161 v162 v163 v165 v166 v168 v169 v171 v172 v174 v175 v177 v180 v183 v184 v186 v187 v188 v189 v190 v191 v192 v193 v194 v195 v196 v197 v198 v200 v201 v203 v204 v206 v207 v209 v210 v212 v215 v218 v219 v221 v222 v223 v224 v225 v226 v227 v228 v229 v230 v231 v232 v233 v235 v236 v238 v239 v241 v242 v244 v245 v247 v250 v253 v254 v256 v257 v259 v260 v262 v265 v268 v271 v272 v274 v275 v277 v280 v283 v286 v287 v289 v290 v292 v295 v298 v301 v302 v304 v305 v307 v310 v313 v316 v317 v319 v320 v322 v325 v328 v331 v332 v334 v335 v337 v340 v343 v346 v347 v349 v350 v352 v355 v358 v361 v362 v364 v365 v367 v370 v373 v376 v377 v379 v380 v382 v385 v388 v391 v392 v394 v395 v397 v400 v403 v406 v407 v409 v410 v412 v415 v418 v421 v422 v424 v425 v427 v430 v433 v436 v437 v439 v440 v442 v443 v445 v446 v448 v449 v451 v452 v454 v455 v457 v458 v460 v461 v463 v464 v466 v467 v469 v470 v472 v475 v478 v479 v481 v482 v484 v485 v487 v488 v490 v491 v493 v494 v496 v497 v499 v500 v502 v503 v505 v506 v508 v509 v511 v512 v514 v515 v517 v518 v520 v521 v523 v524 v526 v527 v529 v530 v532 v533 v535 v536 v538 v539 v541 v542 v544 v545 v547 v548 v550 v551 v553 v554 v556 v557 v559 v560 v562 v563 v565 v566 v568 v569 v571 v572 v574 v575 v577 v578 v580 v581 v583 v584 v586 v587 v589 v590 v592 v593 v595 v598 v599 v601 v602 v604 v605 v608 v609 v611 v612 v614 v615 v617 v618 v620 v621 v623 v624 v626 v627 v629 v630 v632 v633 v635 v636 v638 v639 v641 v642 v644 v645 v647 v648 v650 v651 v653 v654 v656 v659 v662 v664 v665 v666 v668 v669 v671 v672 v673 v674 v676 v678 v680 v681 v683 v684 v686 v687 v689 v690 v692 v693 v695 v696 v698 v699 v701 v702 v704 v705 v707 v708 v710 v711 v713 v714 v716 v717 v719 v720 v722 v724 v727 v730 v733 v734 v735 v737 v738 v740 v741 v743 v744 v746 v747 v749 v750 v752 v753 v755 v756 v758 v759 v761 v762 v764 v765 v767 v768 v770 v771 v773 v774 v776 v779 v782 v784 v787 v788 v790 v791 v793 v794 v796 v797 v799 v800 v802 v803 v805 v806 v808 v809 v811 at H
  have hv : v671=0 := z1 (gb (gd H).2 fin_b ih.b)
  have e59 : Tc (ix k 0) _ _ v51 v52 v53 v54 v55 v56 v57 v58 := ht0 _ (ix_lt hk (by decide : 0<6))
  have e62 : Rp S1 _ v60 v61 := nmz (rv v52 2147483648)
  have e65 : Rp S1 _ v63 v64 := nmz (rv v55 2147483648)
  have e68 : Rp S2 _ v66 v67 := (app (lfp (rv v54 2147483648)) (mpn e65 rrc0))
  have e71 : |_-(vv v69 v70)| ≤ nn 1 := rdp e68
  have e73 : Rn S1 _ v72  := (ann (rn v56) (rn 1))
  have e74 : abs ((PF (ix k 0) 2 r0)-(vv v69 v70)-(vv v55 2147483648)*(d0+d3+d5+d6)) ≤ _ := (cv (fa e59.2.1 e71) (by opq; ring1))
  have e76 : _ ≤ (nn v75) := upn (ann (lfn e73) (mnn (rn (v63+v64)) rha0))
  have e77 : abs ((PF (ix k 0) 2 r0)-(vv v69 v70)) ≤ (nn v75) := le_trans (cv (fa e74 (fm (abp e65) hb0.1)) (by opq; ring1)) e76
  have e80 : Rp S1 _ v78 v79 := nmz (rv v58 2147483648)
  have e94 : Tc (ix k 1) _ _ v86 v87 v88 v89 v90 v91 v92 v93 := ht1 _ (ix_lt hk (by decide : 1<6))
  have e97 : Rp S1 _ v95 v96 := nmz (rv v87 2147483648)
  have e100 : Rp S1 _ v98 v99 := nmz (rv v90 2147483648)
  have e103 : Rp S2 _ v101 v102 := (app (lfp (rv v89 2147483648)) (mpn e100 rrc1))
  have e106 : |_-(vv v104 v105)| ≤ nn 1 := rdp e103
  have e108 : Rn S1 _ v107  := (ann (rn v91) (rn 1))
  have e109 : abs ((PF (ix k 1) 2 r1)-(vv v104 v105)-(vv v90 2147483648)*(d1+d3+d4+d6)) ≤ _ := (cv (fa e94.2.1 e106) (by opq; ring1))
  have e111 : _ ≤ (nn v110) := upn (ann (lfn e108) (mnn (rn (v98+v99)) rha1))
  have e112 : abs ((PF (ix k 1) 2 r1)-(vv v104 v105)) ≤ (nn v110) := le_trans (cv (fa e109 (fm (abp e100) hb1.1)) (by opq; ring1)) e111
  have e115 : Rp S1 _ v113 v114 := nmz (rv v93 2147483648)
  have e129 : Tc (ix k 2) _ _ v121 v122 v123 v124 v125 v126 v127 v128 := ht2 _ (ix_lt hk (by decide : 2<6))
  have e132 : Rp S1 _ v130 v131 := nmz (rv v122 2147483648)
  have e135 : Rp S1 _ v133 v134 := nmz (rv v125 2147483648)
  have e138 : Rp S2 _ v136 v137 := (app (lfp (rv v124 2147483648)) (mpn e135 rrc2))
  have e141 : |_-(vv v139 v140)| ≤ nn 1 := rdp e138
  have e143 : Rn S1 _ v142  := (ann (rn v126) (rn 1))
  have e144 : abs ((PF (ix k 2) 2 r2)-(vv v139 v140)-(vv v125 2147483648)*(d2+d3+d4+d5)) ≤ _ := (cv (fa e129.2.1 e141) (by opq; ring1))
  have e146 : _ ≤ (nn v145) := upn (ann (lfn e143) (mnn (rn (v133+v134)) rha2))
  have e147 : abs ((PF (ix k 2) 2 r2)-(vv v139 v140)) ≤ (nn v145) := le_trans (cv (fa e144 (fm (abp e135) hb2.1)) (by opq; ring1)) e146
  have e150 : Rp S1 _ v148 v149 := nmz (rv v128 2147483648)
  have e164 : Tc (ix k 3) _ _ v156 v157 v158 v159 v160 v161 v162 v163 := ht3 _ (ix_lt hk (by decide : 3<6))
  have e167 : Rp S1 _ v165 v166 := nmz (rv v157 2147483648)
  … (27 more lines like those above)
  have e255 : Rp S1 _ v253 v254 := nmz (rv v233 2147483648)
  have e258 : Rp S2 _ v256 v257 := (mpp (rv v69 v70) (rv v104 v105))
  have e261 : |_-(vv v259 v260)| ≤ nn 1 := rdp e258
  have e263 : _ ≤ (nn v262) := upn (mnn (rn v75) (rn v110))
  have e264 : abs (_) ≤ (nn v262) := le_trans (fm e77 e112) e263
  have e266 : _ ≤ (nn v265) := upn (ann (mnn (rn (v69+v70)) (rn v110)) (mnn (rn (v104+v105)) (rn v75)))
  have e267 : abs (_) ≤ (nn v265) := le_trans (fa (fm (abp (rv v69 v70)) e112) (fm (abp (rv v104 v105)) e77)) e266
  have e269 : Rn S2 _ v268  := (ann (ann (mnn (rn (C0p+C0n)) (rn v262)) (mnn (rn (v259+v260)) rcr0)) (mnn rcR0 (ann (ann (rn v265) (rn v262)) (rn 1))))
  have e270 := (fa (fa (fm (abp rC0) e264) (fm (abp (rv v259 v260)) hc0)) (fm hC0 (fa (fa e267 e264) e261)))
  have e273 : Rp S2 _ v271 v272 := (mpp (rv v104 v105) (rv v174 v175))
  have e276 : |_-(vv v274 v275)| ≤ nn 1 := rdp e273
  have e278 : _ ≤ (nn v277) := upn (mnn (rn v110) (rn v180))
  have e279 : abs (_) ≤ (nn v277) := le_trans (fm e112 e182) e278
  have e281 : _ ≤ (nn v280) := upn (ann (mnn (rn (v104+v105)) (rn v180)) (mnn (rn (v174+v175)) (rn v110)))
  have e282 : abs (_) ≤ (nn v280) := le_trans (fa (fm (abp (rv v104 v105)) e182) (fm (abp (rv v174 v175)) e112)) e281
  have e284 : Rn S2 _ v283  := (ann (ann (mnn (rn (C1p+C1n)) (rn v277)) (mnn (rn (v274+v275)) rcr1)) (mnn rcR1 (ann (ann (rn v280) (rn v277)) (rn 1))))
  have e285 := (fa (fa (fm (abp rC1) e279) (fm (abp (rv v274 v275)) hc1)) (fm hC1 (fa (fa e282 e279) e276)))
  have e288 : Rp S2 _ v286 v287 := (mpp (rv v174 v175) (rv v69 v70))
  have e291 : |_-(vv v289 v290)| ≤ nn 1 := rdp e288
  have e293 : _ ≤ (nn v292) := upn (mnn (rn v180) (rn v75))
  have e294 : abs (_) ≤ (nn v292) := le_trans (fm e182 e77) e293
  have e296 : _ ≤ (nn v295) := upn (ann (mnn (rn (v174+v175)) (rn v75)) (mnn (rn (v69+v70)) (rn v180)))
  have e297 : abs (_) ≤ (nn v295) := le_trans (fa (fm (abp (rv v174 v175)) e77) (fm (abp (rv v69 v70)) e182)) e296
  have e299 : Rn S2 _ v298  := (ann (ann (mnn (rn (C2p+C2n)) (rn v292)) (mnn (rn (v289+v290)) rcr2)) (mnn rcR2 (ann (ann (rn v295) (rn v292)) (rn 1))))
  have e300 := (fa (fa (fm (abp rC2) e294) (fm (abp (rv v289 v290)) hc2)) (fm hC2 (fa (fa e297 e294) e291)))
  have e303 : Rp S2 _ v301 v302 := (mpp (rv v69 v70) (rv v139 v140))
  have e306 : |_-(vv v304 v305)| ≤ nn 1 := rdp e303
  have e308 : _ ≤ (nn v307) := upn (mnn (rn v75) (rn v145))
  … (68 more lines like those above)
  have e435 := (fa (fa (fm (abp rC11) e429) (fm (abp (rv v424 v425)) hc11)) (fm hC11 (fa (fa e432 e429) e426)))
  have e438 : Rp S2 _ v436 v437 := (app (app (app (mpp rC0 (rv v104 v105)) (mpp rC2 (rv v174 v175))) (mpp rC3 (rv v139 v140))) (mpp rC5 (rv v209 v210)))
  have e441 : |_-(vv v439 v440)| ≤ nn 1 := rdp e438
  have e444 : Rp S2 _ v442 v443 := (app (app (app (mpp rC0 (rv v69 v70)) (mpp rC1 (rv v174 v175))) (mpp rC6 (rv v139 v140))) (mpp rC8 (rv v244 v245)))
  have e447 : |_-(vv v445 v446)| ≤ nn 1 := rdp e444
  have e450 : Rp S2 _ v448 v449 := (app (app (app (mpp rC3 (rv v69 v70)) (mpp rC4 (rv v209 v210))) (mpp rC6 (rv v104 v105))) (mpp rC7 (rv v244 v245)))
  have e453 : |_-(vv v451 v452)| ≤ nn 1 := rdp e450
  have e456 : Rp S2 _ v454 v455 := (app (app (app (mpp rC1 (rv v104 v105)) (mpp rC2 (rv v69 v70))) (mpp rC9 (rv v209 v210))) (mpp rC11 (rv v244 v245)))
  have e459 : |_-(vv v457 v458)| ≤ nn 1 := rdp e456
  have e462 : Rp S2 _ v460 v461 := (app (app (app (mpp rC4 (rv v139 v140)) (mpp rC5 (rv v69 v70))) (mpp rC9 (rv v174 v175))) (mpp rC10 (rv v244 v245)))
  have e465 : |_-(vv v463 v464)| ≤ nn 1 := rdp e462
  have e468 : Rp S2 _ v466 v467 := (app (app (app (mpp rC7 (rv v139 v140)) (mpp rC8 (rv v104 v105))) (mpp rC10 (rv v209 v210))) (mpp rC11 (rv v174 v175)))
  have e471 : |_-(vv v469 v470)| ≤ nn 1 := rdp e468
  have e473 : Rn S2 _ v472  := (ann (ann (ann (ann (ann (ann (ann (ann (ann (ann (ann (ann e269 e284) e299) e314) e329) e344) e359) e374) e389) e404) e419) e434) (ann (ann (ann (ann (ann (ann (mnn (rn (v439+v440)) e73) (mnn (rn 1) (rn v75))) (ann (mnn (rn (v445+v446)) e108) (mnn (rn 1) (rn v110)))) (ann (mnn (rn (v451+v452)) e143) (mnn (rn 1) (rn v145)))) (ann (mnn (rn (v457+v458)) e178) (mnn (rn 1) (rn v180)))) (ann (mnn (rn (v463+v464)) e213) (mnn (rn 1) (rn v215)))) (ann (mnn (rn (v469+v470)) e248) (mnn (rn 1) (rn v250)))))
  have e474 := (fa (fa (fa (fa (fa (fa (fa (fa (fa (fa (fa (fa e270 e285) e300) e315) e330) e345) e360) e375) e390) e405) e420) e435) (fa (fa (fa (fa (fa (fa (fm (abp (rv v439 v440)) e74) (fm e441 e77)) (fa (fm (abp (rv v445 v446)) e109) (fm e447 e112))) (fa (fm (abp (rv v451 v452)) e144) (fm e453 e147))) (fa (fm (abp (rv v457 v458)) e179) (fm e459 e182))) (fa (fm (abp (rv v463 v464)) e214) (fm e465 e217))) (fa (fm (abp (rv v469 v470)) e249) (fm e471 e252))))
  have e476 : Rn S2 _ v475  := (ann (ann e473 e473) (ann (ann (ann (ann (ann (mnn (rn 1) (rn (v69+v70))) (mnn (rn 1) (rn (v104+v105)))) (mnn (rn 1) (rn (v139+v140)))) (mnn (rn 1) (rn (v174+v175)))) (mnn (rn 1) (rn (v209+v210)))) (mnn (rn 1) (rn (v244+v245)))))
  have e477 := (fa (fa e474 e474) (fa (fa (fa (fa (fa (fm e441 (abp (rv v69 v70))) (fm e447 (abp (rv v104 v105)))) (fm e453 (abp (rv v139 v140)))) (fm e459 (abp (rv v174 v175)))) (fm e465 (abp (rv v209 v210)))) (fm e471 (abp (rv v244 v245)))))
  have e480 : Rp S2 _ v478 v479 := (app (spp (mpn (rv v259 v260) rcg0_0) (mpn (rv v289 v290) rcg2_1)) (mpn (rv v274 v275) rcg1_2))
  have e483 : Rp S2 _ v481 v482 := (app (spp (mpn (rv v274 v275) rcg1_0) (mpn (rv v259 v260) rcg0_1)) (mpn (rv v289 v290) rcg2_2))
  have e486 : Rp S2 _ v484 v485 := (app (spp (mpn (rv v289 v290) rcg2_0) (mpn (rv v274 v275) rcg1_1)) (mpn (rv v259 v260) rcg0_2))
  have e489 : Rp S2 _ v487 v488 := (app (spp (mpn (rv v304 v305) rcg3_0) (mpn (rv v334 v335) rcg5_1)) (mpn (rv v319 v320) rcg4_2))
  have e492 : Rp S2 _ v490 v491 := (app (spp (mpn (rv v319 v320) rcg4_0) (mpn (rv v304 v305) rcg3_1)) (mpn (rv v334 v335) rcg5_2))
  have e495 : Rp S2 _ v493 v494 := (app (spp (mpn (rv v334 v335) rcg5_0) (mpn (rv v319 v320) rcg4_1)) (mpn (rv v304 v305) rcg3_2))
  have e498 : Rp S2 _ v496 v497 := (app (spp (mpn (rv v349 v350) rcg6_0) (mpn (rv v379 v380) rcg8_1)) (mpn (rv v364 v365) rcg7_2))
  have e501 : Rp S2 _ v499 v500 := (app (spp (mpn (rv v364 v365) rcg7_0) (mpn (rv v349 v350) rcg6_1)) (mpn (rv v379 v380) rcg8_2))
  have e504 : Rp S2 _ v502 v503 := (app (spp (mpn (rv v379 v380) rcg8_0) (mpn (rv v364 v365) rcg7_1)) (mpn (rv v349 v350) rcg6_2))
  have e507 : Rp S2 _ v505 v506 := (app (spp (mpn (rv v394 v395) rcg9_0) (mpn (rv v424 v425) rcg11_1)) (mpn (rv v409 v410) rcg10_2))
  have e510 : Rp S2 _ v508 v509 := (app (spp (mpn (rv v409 v410) rcg10_0) (mpn (rv v394 v395) rcg9_1)) (mpn (rv v424 v425) rcg11_2))
  have e513 : Rp S2 _ v511 v512 := (app (spp (mpn (rv v424 v425) rcg11_0) (mpn (rv v409 v410) rcg10_1)) (mpn (rv v394 v395) rcg9_2))
  have e516 : Rp S2 _ v514 v515 := (app (app e480 e489) e510)
  have e519 : Rp S2 _ v517 v518 := (app (app e486 e498) e507)
  have e522 : Rp S2 _ v520 v521 := (app (app e495 e504) e513)
  have e525 : Rp S2 _ v523 v524 := (app (app e483 e492) e501)
  have e528 : Rp S2 _ v526 v527 := (app (app (app e486 e495) e501) e510)
  have e531 : Rp S2 _ v529 v530 := (app (app (app e480 e492) e504) e507)
  have e534 : Rp S2 _ v532 v533 := (app (app (app e483 e489) e498) e513)
  have e537 : Rp S2 _ v535 v536 := (spp (lfp (spn e80 rsl0)) (mpp (app (rv v439 v440) (rv v439 v440)) e65))
  have e540 : Rp S2 _ v538 v539 := (spp (lfp (spn e115 rsl1)) (mpp (app (rv v445 v446) (rv v445 v446)) e100))
  have e543 : Rp S2 _ v541 v542 := (spp (lfp (spn e150 rsl2)) (mpp (app (rv v451 v452) (rv v451 v452)) e135))
  have e546 : Rp S2 _ v544 v545 := (spp (lfp (spn e185 rsl3)) (mpp (app (rv v457 v458) (rv v457 v458)) e170))
  have e549 : Rp S2 _ v547 v548 := (spp (lfp (spn e220 rsl4)) (mpp (app (rv v463 v464) (rv v463 v464)) e205))
  have e552 : Rp S2 _ v550 v551 := (spp (lfp (spn e255 rsl5)) (mpp (app (rv v469 v470) (rv v469 v470)) e240))
  have e555 : Rp S2 _ v553 v554 := (app (app (app (app e537 e546) e549) e516) e516)
  have e558 : |_-(vv v556 v557)| ≤ nn 1 := rdp e555
  have e561 : Rp S2 _ v559 v560 := (app (app (app (app e540 e546) e552) e519) e519)
  have e564 : |_-(vv v562 v563)| ≤ nn 1 := rdp e561
  have e567 : Rp S2 _ v565 v566 := (app (app (app (app e543 e549) e552) e522) e522)
  have e570 : |_-(vv v568 v569)| ≤ nn 1 := rdp e567
  have e573 : Rp S2 _ v571 v572 := (app (app (app (app e537 e540) e543) e525) e525)
  have e576 : |_-(vv v574 v575)| ≤ nn 1 := rdp e573
  have e579 : Rp S2 _ v577 v578 := (app (app (app (app (app e540 e543) e546) e549) e528) e528)
  have e582 : |_-(vv v580 v581)| ≤ nn 1 := rdp e579
  have e585 : Rp S2 _ v583 v584 := (app (app (app (app (app e537 e543) e546) e552) e531) e531)
  have e588 : |_-(vv v586 v587)| ≤ nn 1 := rdp e585
  have e591 : Rp S2 _ v589 v590 := (app (app (app (app (app e537 e540) e549) e552) e534) e534)
  have e594 : |_-(vv v592 v593)| ≤ nn 1 := rdp e591
  have e596 : Rn S2 _ v595  := (ann (ann (ann (ann (ann (ann (ann (mnn (rn 1) rh0) (mnn (rn 1) rh1)) (mnn (rn 1) rh2)) (mnn (rn 1) rh3)) (mnn (rn 1) rh4)) (mnn (rn 1) rh5)) (mnn (rn 1) rh6)) e476)
  have e597 := (fs (fa (fa (fa (fa (fa (fa (fm e558 hd0) (fm e564 hd1)) (fm e570 hd2)) (fm e576 hd3)) (fm e582 hd4)) (fm e588 hd5)) (fm e594 hd6)) e477)
  have e600 : Rp S1 _ v598 v599 := nmz (spn (app (app (app (app (app (rv v57 2147483648) (rv v92 2147483648)) (rv v127 2147483648)) (rv v162 2147483648)) (rv v197 2147483648)) (rv v232 2147483648)) (rn 1))
  have e603 : Rp S2 _ v601 v602 := (spn (app (app rez (lfp e600)) (app (app (app (app (app (spp (mpn e80 rrc0) (mpp (rv v439 v440) (rv v69 v70))) (spp (mpn e115 rrc1) (mpp (rv v445 v446) (rv v104 v105)))) (spp (mpn e150 rrc2) (mpp (rv v451 v452) (rv v139 v140)))) (spp (mpn e185 rrc3) (mpp (rv v457 v458) (rv v174 v175)))) (spp (mpn e220 rrc4) (mpp (rv v463 v464) (rv v209 v210)))) (spp (mpn e255 rrc5) (mpp (rv v469 v470) (rv v244 v245))))) e596)
  have e606 : |_-(vv v604 v605)| ≤ nn 1 := rdp e603
  have e607 : (vv v604 v605)+((vv v556 v557)*d0+(vv v562 v563)*d1+(vv v568 v569)*d2+(vv v574 v575)*d3+(vv v580 v581)*d4+(vv v586 v587)*d5+(vv v592 v593)*d6) ≤ Ek k r0 r1 r2 r3 r4 r5 co0 co1 co2 co3 co4 co5 co6 co7 co8 co9 co10 co11 z := by opq; unfold Ek; opq; linear_combination hz+e59.2.2+e94.2.2+e129.2.2+e164.2.2+e199.2.2+e234.2.2+flo e597+flo e606
  have e610 : Rp S1 _ v608 v609 := nmz (spp rsc (app (app (app (app (app (rv v51 2147483648) (rv v86 2147483648)) (rv v121 2147483648)) (rv v156 2147483648)) (rv v191 2147483648)) (rv v226 2147483648)))
  have e613 : Rp S2 _ v611 v612 := (spp (lfp e610) (app (app (app (app (app (mpn e62 rrc0) (mpn e97 rrc1)) (mpn e132 rrc2)) (mpn e167 rrc3)) (mpn e202 rrc4)) (mpn e237 rrc5)))
  have e616 : |_-(vv v614 v615)| ≤ nn 1 := rdp e613
  have e619 : Rp S1 _ v617 v618 := (spp rsg0 e62)
  have e622 : Rp S1 _ v620 v621 := (spp rsg1 e97)
  have e625 : Rp S1 _ v623 v624 := (spp rsg2 e132)
  have e628 : Rp S1 _ v626 v627 := (spp rsg3 e167)
  have e631 : Rp S1 _ v629 v630 := (spp rsg4 e202)
  have e634 : Rp S1 _ v632 v633 := (spp rsg5 e237)
  have e637 : Rp S1 _ v635 v636 := nmz (app (app e619 e628) e631)
  have e640 : Rp S1 _ v638 v639 := nmz (app (app e622 e628) e634)
  have e643 : Rp S1 _ v641 v642 := nmz (app (app e625 e631) e634)
  have e646 : Rp S1 _ v644 v645 := nmz (app (app e619 e622) e625)
  have e649 : Rp S1 _ v647 v648 := nmz (app (app (app e622 e625) e628) e631)
  have e652 : Rp S1 _ v650 v651 := nmz (app (app (app e619 e625) e628) e634)
  have e655 : Rp S1 _ v653 v654 := nmz (app (app (app e619 e622) e631) e634)
  have e657 : Rn S1 _ v656  := (ann (rn 1) (ann (ann (ann (ann (ann (rn v53) (rn v88)) (rn v123)) (rn v158)) (rn v193)) (rn v228)))
  have e658 : abs ((sb-Sk k r0 r1 r2 r3 r4 r5)-((vv v614 v615)+((((xsg0-(vv v52 2147483648))+(xsg3-(vv v157 2147483648)))+(xsg4-(vv v192 2147483648)))*d0+(((xsg1-(vv v87 2147483648))+(xsg3-(vv v157 2147483648)))+(xsg5-(vv v227 2147483648)))*d1+(((xsg2-(vv v122 2147483648))+(xsg4-(vv v192 2147483648)))+(xsg5-(vv v227 2147483648)))*d2+(((xsg0-(vv v52 2147483648))+(xsg1-(vv v87 2147483648)))+(xsg2-(vv v122 2147483648)))*d3+((((xsg1-(vv v87 2147483648))+(xsg2-(vv v122 2147483648)))+(xsg3-(vv v157 2147483648)))+(xsg4-(vv v192 2147483648)))*d4+((((xsg0-(vv v52 2147483648))+(xsg2-(vv v122 2147483648)))+(xsg3-(vv v157 2147483648)))+(xsg5-(vv v227 2147483648)))*d5+((((xsg0-(vv v52 2147483648))+(xsg1-(vv v87 2147483648)))+(xsg4-(vv v192 2147483648)))+(xsg5-(vv v227 2147483648)))*d6))) ≤ _ := (cv (fs e616 (fa (fa (fa (fa (fa e59.1 e94.1) e129.1) e164.1) e199.1) e234.1)) (by opq; rw [hsb,Sk]; opq; ring1))
  have e660 : _ ≤ (nn v659) := upn (ann (ann (ann (ann (ann (ann (mnn (rn (v635+v636)) rh0) (mnn (rn (v638+v639)) rh1)) (mnn (rn (v641+v642)) rh2)) (mnn (rn (v644+v645)) rh3)) (mnn (rn (v647+v648)) rh4)) (mnn (rn (v650+v651)) rh5)) (mnn (rn (v653+v654)) rh6))
  have e661 : abs (_) ≤ (nn v659) := le_trans (fa (fa (fa (fa (fa (fa (fm (abp e637) hd0) (fm (abp e640) hd1)) (fm (abp e643) hd2)) (fm (abp e646) hd3)) (fm (abp e649) hd4)) (fm (abp e652) hd5)) (fm (abp e655) hd6)) e660
  have e663 : Rn S1 _ v662  := (ann (rn v659) e657)
  have e667 : Rp S1 _ v665 v666 := (apn (rv v614 v615) e663)
  have e670 : Rp S1 _ v668 v669 := (spn (rv v614 v615) e663)
  have e675 : _ ≤ (nn v674) := upp (spn (lfp (snn (rn v672) (rn v664))) (mnn (rn v664) e663))
  have e677 : _ ≤ (nn v676) := upp (apn (lfp (snn (rn v673) (rn v664))) (mnn (rn v664) e663))
  have e679 := expb e658 e661 (rv v614 v615) e667 e670 hv (k:=v664) (u1:=v672) (u2:=v673) (D:=v678) rfl rfl rfl e675 e677 rfl
  have e682 : Rp S2 _ v680 v681 := (mnp (rn v664) e637)
  have e685 : |_-(vv v683 v684)| ≤ nn 1 := rdp e682
  have e688 : Rp S2 _ v686 v687 := (mnp (rn v664) e640)
  have e691 : |_-(vv v689 v690)| ≤ nn 1 := rdp e688
  have e694 : Rp S2 _ v692 v693 := (mnp (rn v664) e643)
  have e697 : |_-(vv v695 v696)| ≤ nn 1 := rdp e694
  have e700 : Rp S2 _ v698 v699 := (mnp (rn v664) e646)
  have e703 : |_-(vv v701 v702)| ≤ nn 1 := rdp e700
  have e706 : Rp S2 _ v704 v705 := (mnp (rn v664) e649)
  have e709 : |_-(vv v707 v708)| ≤ nn 1 := rdp e706
  have e712 : Rp S2 _ v710 v711 := (mnp (rn v664) e652)
  have e715 : |_-(vv v713 v714)| ≤ nn 1 := rdp e712
  have e718 : Rp S2 _ v716 v717 := (mnp (rn v664) e655)
  have e721 : |_-(vv v719 v720)| ≤ nn 1 := rdp e718
  have e723 : Rn S1 _ v722  := (ann (rn v664) (rn v678))
  have e725 : _ ≤ (nn v724) := upn (ann (ann (lfn (rn v678)) (mnn (rn v664) e657)) (ann (ann (ann (ann (ann (ann (mnn (rn 1) rh0) (mnn (rn 1) rh1)) (mnn (rn 1) rh2)) (mnn (rn 1) rh3)) (mnn (rn 1) rh4)) (mnn (rn 1) rh5)) (mnn (rn 1) rh6)))
  have e726 : abs (exp (sb-Sk k r0 r1 r2 r3 r4 r5)-(((nn v664)+(nn v678))+((vv v683 v684)*d0+(vv v689 v690)*d1+(vv v695 v696)*d2+(vv v701 v702)*d3+(vv v707 v708)*d4+(vv v713 v714)*d5+(vv v719 v720)*d6))) ≤ (nn v724) := le_trans (cv (fa e679 (fa (fa (fa (fa (fa (fa (fm e685 hd0) (fm e691 hd1)) (fm e697 hd2)) (fm e703 hd3)) (fm e709 hd4)) (fm e715 hd5)) (fm e721 hd6))) (by opq; ring1)) e725
  have e728 : _ ≤ (nn v727) := upn (ann (ann (ann (ann (ann (ann (mnn (rn (v556+v557)) rh0) (mnn (rn (v562+v563)) rh1)) (mnn (rn (v568+v569)) rh2)) (mnn (rn (v574+v575)) rh3)) (mnn (rn (v580+v581)) rh4)) (mnn (rn (v586+v587)) rh5)) (mnn (rn (v592+v593)) rh6))
  have e729 : abs (_) ≤ (nn v727) := le_trans (fa (fa (fa (fa (fa (fa (fm (abp (rv v556 v557)) hd0) (fm (abp (rv v562 v563)) hd1)) (fm (abp (rv v568 v569)) hd2)) (fm (abp (rv v574 v575)) hd3)) (fm (abp (rv v580 v581)) hd4)) (fm (abp (rv v586 v587)) hd5)) (fm (abp (rv v592 v593)) hd6)) e728
  have e731 : _ ≤ (nn v730) := upn (ann (ann (ann (ann (ann (ann (mnn (rn (v683+v684)) rh0) (mnn (rn (v689+v690)) rh1)) (mnn (rn (v695+v696)) rh2)) (mnn (rn (v701+v702)) rh3)) (mnn (rn (v707+v708)) rh4)) (mnn (rn (v713+v714)) rh5)) (mnn (rn (v719+v720)) rh6))
  have e732 : abs (_) ≤ (nn v730) := le_trans (fa (fa (fa (fa (fa (fa (fm (abp (rv v683 v684)) hd0) (fm (abp (rv v689 v690)) hd1)) (fm (abp (rv v695 v696)) hd2)) (fm (abp (rv v701 v702)) hd3)) (fm (abp (rv v707 v708)) hd4)) (fm (abp (rv v713 v714)) hd5)) (fm (abp (rv v719 v720)) hd6)) e731
  have e736 : Rp S2 _ v734 v735 := (spp (lfp (rv v683 v684)) (mnp (rn v733) (rv v556 v557)))
  have e739 : |_-(vv v737 v738)| ≤ nn 1 := rdp e736
  have e742 : Rp S2 _ v740 v741 := (spp (lfp (rv v689 v690)) (mnp (rn v733) (rv v562 v563)))
  have e745 : |_-(vv v743 v744)| ≤ nn 1 := rdp e742
  have e748 : Rp S2 _ v746 v747 := (spp (lfp (rv v695 v696)) (mnp (rn v733) (rv v568 v569)))
  have e751 : |_-(vv v749 v750)| ≤ nn 1 := rdp e748
  have e754 : Rp S2 _ v752 v753 := (spp (lfp (rv v701 v702)) (mnp (rn v733) (rv v574 v575)))
  have e757 : |_-(vv v755 v756)| ≤ nn 1 := rdp e754
  have e760 : Rp S2 _ v758 v759 := (spp (lfp (rv v707 v708)) (mnp (rn v733) (rv v580 v581)))
  have e763 : |_-(vv v761 v762)| ≤ nn 1 := rdp e760
  have e766 : Rp S2 _ v764 v765 := (spp (lfp (rv v713 v714)) (mnp (rn v733) (rv v586 v587)))
  have e769 : |_-(vv v767 v768)| ≤ nn 1 := rdp e766
  have e772 : Rp S2 _ v770 v771 := (spp (lfp (rv v719 v720)) (mnp (rn v733) (rv v592 v593)))
  have e775 : |_-(vv v773 v774)| ≤ nn 1 := rdp e772
  have e777 : _ ≤ (nn v776) := upn (ann (ann (ann (ann (ann (ann (ann (mnn (rn (v737+v738)) rh0) (mnn (rn (v743+v744)) rh1)) (mnn (rn (v749+v750)) rh2)) (mnn (rn (v755+v756)) rh3)) (mnn (rn (v761+v762)) rh4)) (mnn (rn (v767+v768)) rh5)) (mnn (rn (v773+v774)) rh6)) (ann (ann (ann (ann (ann (ann (mnn (rn 1) rh0) (mnn (rn 1) rh1)) (mnn (rn 1) rh2)) (mnn (rn 1) rh3)) (mnn (rn 1) rh4)) (mnn (rn 1) rh5)) (mnn (rn 1) rh6)))
  have e778 : abs (((vv v683 v684)*d0+(vv v689 v690)*d1+(vv v695 v696)*d2+(vv v701 v702)*d3+(vv v707 v708)*d4+(vv v713 v714)*d5+(vv v719 v720)*d6)-(nn v733)*((vv v556 v557)*d0+(vv v562 v563)*d1+(vv v568 v569)*d2+(vv v574 v575)*d3+(vv v580 v581)*d4+(vv v586 v587)*d5+(vv v592 v593)*d6)) ≤ (nn v776) := le_trans (cv (fa (fa (fa (fa (fa (fa (fa (fm (abp (rv v737 v738)) hd0) (fm (abp (rv v743 v744)) hd1)) (fm (abp (rv v749 v750)) hd2)) (fm (abp (rv v755 v756)) hd3)) (fm (abp (rv v761 v762)) hd4)) (fm (abp (rv v767 v768)) hd5)) (fm (abp (rv v773 v774)) hd6)) (fa (fa (fa (fa (fa (fa (fm e739 hd0) (fm e745 hd1)) (fm e751 hd2)) (fm e757 hd3)) (fm e763 hd4)) (fm e769 hd5)) (fm e775 hd6))) (by opq; ring1)) e777
  have e780 : _ ≤ (nn v779) := upn (mnn (rn v730) (rn v727))
  have e781 : abs (_) ≤ (nn v779) := le_trans (fm e732 e729) e780
  have e783 := crs (X:=v782) e781 e778 (Nat.succ_pos _) rfl
  have e785 : Rn S2 _ v784  := (mnn (rn v724) (ann (rn (v604+v605)) (rn v727)))
  have e786 := (fm e726 (fa (abp (rv v604 v605)) e729))
  have e789 : Rp S2 _ v787 v788 := (app (spn (spn (mnp e723 (rv v604 v605)) e785) (lfn (rn v782))) rGc)
  have e792 : Rp S2 _ v790 v791 := (app (app (mnp e723 (rv v556 v557)) (mpp (rv v604 v605) (rv v683 v684))) rGg0)
  have e795 : Rp S2 _ v793 v794 := (app (app (mnp e723 (rv v562 v563)) (mpp (rv v604 v605) (rv v689 v690))) rGg1)
  have e798 : Rp S2 _ v796 v797 := (app (app (mnp e723 (rv v568 v569)) (mpp (rv v604 v605) (rv v695 v696))) rGg2)
  have e801 : Rp S2 _ v799 v800 := (app (app (mnp e723 (rv v574 v575)) (mpp (rv v604 v605) (rv v701 v702))) rGg3)
  have e804 : Rp S2 _ v802 v803 := (app (app (mnp e723 (rv v580 v581)) (mpp (rv v604 v605) (rv v707 v708))) rGg4)
  have e807 : Rp S2 _ v805 v806 := (app (app (mnp e723 (rv v586 v587)) (mpp (rv v604 v605) (rv v713 v714))) rGg5)
  have e810 : Rp S2 _ v808 v809 := (app (app (mnp e723 (rv v592 v593)) (mpp (rv v604 v605) (rv v719 v720))) rGg6)
  have hG' : ((((((nn v664)+(nn v678))*(vv v604 v605))-((nn v724)*((nn (v604+v605))+(nn v727))))-(nn v782))+xGc)+((((((nn v664)+(nn v678))*(vv v556 v557))+((vv v604 v605)*(vv v683 v684)))+xGg0)*d0+(((((nn v664)+(nn v678))*(vv v562 v563))+((vv v604 v605)*(vv v689 v690)))+xGg1)*d1+(((((nn v664)+(nn v678))*(vv v568 v569))+((vv v604 v605)*(vv v695 v696)))+xGg2)*d2+(((((nn v664)+(nn v678))*(vv v574 v575))+((vv v604 v605)*(vv v701 v702)))+xGg3)*d3+(((((nn v664)+(nn v678))*(vv v580 v581))+((vv v604 v605)*(vv v707 v708)))+xGg4)*d4+(((((nn v664)+(nn v678))*(vv v586 v587))+((vv v604 v605)*(vv v713 v714)))+xGg5)*d5+(((((nn v664)+(nn v678))*(vv v592 v593))+((vv v604 v605)*(vv v719 v720)))+xGg6)*d6) ≤ G+exp (sb-Sk k r0 r1 r2 r3 r4 r5)*Ek k r0 r1 r2 r3 r4 r5 co0 co1 co2 co3 co4 co5 co6 co7 co8 co9 co10 co11 z := by opq; linear_combination hG+mul_le_mul_of_nonneg_left e607 (exp_pos (sb-Sk k r0 r1 r2 r3 r4 r5)).le+e783+flo e786
  exact stp (gd H).2 (fun H => fin_ok rh0 rh1 rh2 rh3 rh4 rh5 rh6 hd0 hd1 hd2 hd3 hd4 hd5 hd6 e789 e792 e795 e798 e801 e804 e807 e810 hG' H) (fun l H => ih.ok rh0 rh1 rh2 rh3 rh4 rh5 rh6 rrc0 rrc1 rrc2 rrc3 rrc4 rrc5 rha0 rha1 rha2 rha3 rha4 rha5 rsc rsg0 rsg1 rsg2 rsg3 rsg4 rsg5 hd0 hd1 hd2 hd3 hd4 hd5 hd6 hb0 hb1 hb2 hb3 hb4 hb5 hsb rC0 rC1 rC2 rC3 rC4 rC5 rC6 rC7 rC8 rC9 rC10 rC11 rcg0_0 rcg0_1 rcg0_2 rcg1_0 rcg1_1 rcg1_2 rcg2_0 rcg2_1 rcg2_2 rcg3_0 rcg3_1 rcg3_2 rcg4_0 rcg4_1 rcg4_2 rcg5_0 rcg5_1 rcg5_2 rcg6_0 rcg6_1 rcg6_2 rcg7_0 rcg7_1 rcg7_2 rcg8_0 rcg8_1 rcg8_2 rcg9_0 rcg9_1 rcg9_2 rcg10_0 rcg10_1 rcg10_2 rcg11_0 rcg11_1 rcg11_2 rcr0 rcr1 rcr2 rcr3 rcr4 rcr5 rcr6 rcr7 rcr8 rcr9 rcr10 rcr11 rcR0 rcR1 rcR2 rcR3 rcR4 rcR5 rcR6 rcR7 rcR8 rcR9 rcR10 rcR11 rez rsl0 rsl1 rsl2 rsl3 rsl4 rsl5 hc0 hC0 hc1 hC1 hc2 hC2 hc3 hC3 hc4 hC4 hc5 hC5 hc6 hC6 hc7 hC7 hc8 hC8 hc9 hC9 hc10 hC10 hc11 hC11 hz ht0 ht1 ht2 ht3 ht4 ht5 _ (l.trans hk) e789 e792 e795 e798 e801 e804 e807 e810 hG' H)
lemma tk1 : TK term1 := term_ok tk0 (by krfl)
lemma tk2 : TK term2 := term_ok tk1 (by krfl)
lemma tk3 : TK term3 := term_ok tk2 (by krfl)
lemma tk4 : TK term4 := term_ok tk3 (by krfl)
lemma tk5 : TK term5 := term_ok tk4 (by krfl)
lemma tk6 : TK term6 := term_ok tk5 (by krfl)
lemma tk7 : TK term7 := term_ok tk6 (by krfl)
lemma tk8 : TK term8 := term_ok tk7 (by krfl)
lemma tk9 : TK term9 := term_ok tk8 (by krfl)
lemma tk10 : TK term10 := term_ok tk9 (by krfl)
def GY (y0 y1 y2 y3 y4 y5 y6 : ℝ) : Prop := 0<(y0+y3+y5+y6) → 0<(y1+y3+y4+y6) → 0<(y2+y3+y4+y5) → 0<(y0+y1+y4+y5) → 0<(y0+y2+y4+y6) → 0<(y1+y2+y5+y6) → Gd (y0+y3+y5+y6) (y1+y3+y4+y6) (y2+y3+y4+y5) (y0+y1+y4+y5) (y0+y2+y4+y6) (y1+y2+y5+y6) (fun j => Ek j (y0+y3+y5+y6) (y1+y3+y4+y6) (y2+y3+y4+y5) (y0+y1+y4+y5) (y0+y2+y4+y6) (y1+y2+y5+y6) (km3*(1-2*((rt (y0+y5) (y3+y6))*(1-(rt (y3+y6) (y1+y4)))))) (km1*(1-2*((rt (y3+y6) (y1+y4))*(1-(rt (y1+y4) (y0+y5)))))) (km0*(1-2*((rt (y1+y4) (y0+y5))*(1-(rt (y0+y5) (y3+y6)))))) (km3*(1-2*((rt (y0+y6) (y3+y5))*(1-(rt (y3+y5) (y2+y4)))))) (km2*(1-2*((rt (y3+y5) (y2+y4))*(1-(rt (y2+y4) (y0+y6)))))) (km0*(1-2*((rt (y2+y4) (y0+y6))*(1-(rt (y0+y6) (y3+y5)))))) (km3*(1-2*((rt (y1+y6) (y3+y4))*(1-(rt (y3+y4) (y2+y5)))))) (km2*(1-2*((rt (y3+y4) (y2+y5))*(1-(rt (y2+y5) (y1+y6)))))) (km1*(1-2*((rt (y2+y5) (y1+y6))*(1-(rt (y1+y6) (y3+y4)))))) (km0*(1-2*((rt (y1+y5) (y0+y4))*(1-(rt (y0+y4) (y2+y6)))))) (km2*(1-2*((rt (y0+y4) (y2+y6))*(1-(rt (y2+y6) (y1+y5)))))) (km1*(1-2*((rt (y2+y6) (y1+y5))*(1-(rt (y1+y5) (y0+y4)))))) (nn rhoN+nn ep0/(y0+y3+y5+y6)+nn ep1/(y1+y3+y4+y6)+nn ep2/(y2+y3+y4+y5)+nn ep3/(y0+y1+y4+y5)+nn ep4/(y0+y2+y4+y6)+nn ep5/(y1+y2+y5+y6)))
lemma leaf_ok {l0 l1 l2 l3 l4 l5 l6 h0 h1 h2 h3 h4 h5 h6 sp sn sg0 sg1 sg2 sg3 sg4 sg5 : ℕ} {y0 y1 y2 y3 y4 y5 y6 : ℝ} (B0 : Box l0 h0 y0) (B1 : Box l1 h1 y1) (B2 : Box l2 h2 y2) (B3 : Box l3 h3 y3) (B4 : Box l4 h4 y4) (B5 : Box l5 h5 y5) (B6 : Box l6 h6 y6) (H : leaf l0 l1 l2 l3 l4 l5 l6 h0 h1 h2 h3 h4 h5 h6 sp sn sg0 sg1 sg2 sg3 sg4 sg5 = 0) : GY y0 y1 y2 y3 y4 y5 y6 := by
  intro p0 p1 p2 p3 p4 p5
  ud H
  extract_lets -merge v812 v813 v815 v816 v818 v819 v821 v822 v824 v825 v827 v828 v830 v831 v833 v834 v835 v836 v837 v838 v839 v840 v842 v844 v846 v848 v850 v852 v854 v856 v858 v860 v862 v864 v866 v868 v870 v872 v874 v876 v878 v880 v882 v884 v886 v888 v890 v892 v894 v896 v898 v900 v902 v904 v906 v908 v910 v912 v914 v916 v918 v920 v922 v924 v926 v928 v930 v932 v934 v936 v938 v940 v942 v944 v946 v948 v950 v952 v954 v956 v958 v960 v962 v963 v965 v966 v968 v970 v972 v973 v976 v977 v979 v980 v982 v984 v986 v987 v990 v991 v993 v994 v996 v998 v1000 v1001 v1004 v1005 v1007 v1008 v1010 v1012 v1014 v101 … (2983 more characters)
  have e814 : Rp S1 _ v812 v813 := nmz (rv sp sn)
  have e817 : Rp S1 _ v815 v816 := nmz (rv sg0 2147483648)
  have e820 : Rp S1 _ v818 v819 := nmz (rv sg1 2147483648)
  have e823 : Rp S1 _ v821 v822 := nmz (rv sg2 2147483648)
  have e826 : Rp S1 _ v824 v825 := nmz (rv sg3 2147483648)
  have e829 : Rp S1 _ v827 v828 := nmz (rv sg4 2147483648)
  have e832 : Rp S1 _ v830 v831 := nmz (rv sg5 2147483648)
  have e841 : Rn S1 _ v840  := (ann (rn l0) (rn h0))
  have e843 : Rn S1 _ v842  := (ann (rn l1) (rn h1))
  have e845 : Rn S1 _ v844  := (ann (rn l2) (rn h2))
  have e847 : Rn S1 _ v846  := (ann (rn l3) (rn h3))
  have e849 : Rn S1 _ v848  := (ann (rn l4) (rn h4))
  have e851 : Rn S1 _ v850  := (ann (rn l5) (rn h5))
  have e853 : Rn S1 _ v852  := (ann (rn l6) (rn h6))
  obtain ⟨d0,b0⟩ : ∃ d, Bx v833 _ _ y0 d := B0.bx
  obtain ⟨d1,b1⟩ : ∃ d, Bx v834 _ _ y1 d := B1.bx
  obtain ⟨d2,b2⟩ : ∃ d, Bx v835 _ _ y2 d := B2.bx
  obtain ⟨d3,b3⟩ : ∃ d, Bx v836 _ _ y3 d := B3.bx
  obtain ⟨d4,b4⟩ : ∃ d, Bx v837 _ _ y4 d := B4.bx
  obtain ⟨d5,b5⟩ : ∃ d, Bx v838 _ _ y5 d := B5.bx
  obtain ⟨d6,b6⟩ : ∃ d, Bx v839 _ _ y6 d := B6.bx
  have e855 : Bx v854 _ _ _ _ := (Bx.add (Bx.add (Bx.add b0 b3) b5) b6)
  have e857 : Rn S1 _ v856  := (ann (ann (ann e841 e847) e851) e853)
  have e859 : Rn S1 _ v858  := (ann (ann (ann (rn h0) (rn h3)) (rn h5)) (rn h6))
  have e861 : Bx v860 _ _ _ _ := (Bx.add (Bx.add (Bx.add b1 b3) b4) b6)
  have e863 : Rn S1 _ v862  := (ann (ann (ann e843 e847) e849) e853)
  have e865 : Rn S1 _ v864  := (ann (ann (ann (rn h1) (rn h3)) (rn h4)) (rn h6))
  have e867 : Bx v866 _ _ _ _ := (Bx.add (Bx.add (Bx.add b2 b3) b4) b5)
  have e869 : Rn S1 _ v868  := (ann (ann (ann e845 e847) e849) e851)
  have e871 : Rn S1 _ v870  := (ann (ann (ann (rn h2) (rn h3)) (rn h4)) (rn h5))
  have e873 : Bx v872 _ _ _ _ := (Bx.add (Bx.add (Bx.add b0 b1) b4) b5)
  have e875 : Rn S1 _ v874  := (ann (ann (ann e841 e843) e849) e851)
  have e877 : Rn S1 _ v876  := (ann (ann (ann (rn h0) (rn h1)) (rn h4)) (rn h5))
  have e879 : Bx v878 _ _ _ _ := (Bx.add (Bx.add (Bx.add b0 b2) b4) b6)
  have e881 : Rn S1 _ v880  := (ann (ann (ann e841 e845) e849) e853)
  have e883 : Rn S1 _ v882  := (ann (ann (ann (rn h0) (rn h2)) (rn h4)) (rn h6))
  have e885 : Bx v884 _ _ _ _ := (Bx.add (Bx.add (Bx.add b1 b2) b5) b6)
  have e887 : Rn S1 _ v886  := (ann (ann (ann e843 e845) e851) e853)
  have e889 : Rn S1 _ v888  := (ann (ann (ann (rn h1) (rn h2)) (rn h5)) (rn h6))
  have e891 : Bx v890 _ _ _ _ := (Bx.add b0 b5)
  have e893 : Rn S1 _ v892  := (ann e841 e851)
  have e895 : Rn S1 _ v894  := (ann (rn h0) (rn h5))
  have e897 : Bx v896 _ _ _ _ := (Bx.add b3 b6)
  have e899 : Rn S1 _ v898  := (ann e847 e853)
  have e901 : Rn S1 _ v900  := (ann (rn h3) (rn h6))
  have e903 : Bx v902 _ _ _ _ := (Bx.add b1 b4)
  have e905 : Rn S1 _ v904  := (ann e843 e849)
  have e907 : Rn S1 _ v906  := (ann (rn h1) (rn h4))
  have e909 : Bx v908 _ _ _ _ := (Bx.add b0 b6)
  have e911 : Rn S1 _ v910  := (ann e841 e853)
  have e913 : Rn S1 _ v912  := (ann (rn h0) (rn h6))
  … (23 more lines like those above)
  have e961 : Rn S1 _ v960  := (ann (rn h2) (rn h6))
  have e964 : Tb v962 v963 _ _ := tb_ok e855 e857 e859
  have e967 : _ ≤ (nn v966) := upn (mnn (rn ep0) (rn v965))
  have e969 : |_-(nn v968)| ≤ nn 1 := rdn (mnn (rn ep0) (rn v965))
  have e971 : _ ≤ (nn v970) := upn (mnn (rn v966) (rn v965))
  have e974 : Rp S2 _ v972 v973 := (spn (lfp (anp (rn rhoN) (spn (snn (ann (rn v968) (rn v968)) (rn 1)) (rn 1)))) (mnn (rn v970) e857))
  have e975 := slk e855 p0 e969 e967 e971 rfl
  have e978 : Tb v976 v977 _ _ := tb_ok e861 e863 e865
  have e981 : _ ≤ (nn v980) := upn (mnn (rn ep1) (rn v979))
  have e983 : |_-(nn v982)| ≤ nn 1 := rdn (mnn (rn ep1) (rn v979))
  have e985 : _ ≤ (nn v984) := upn (mnn (rn v980) (rn v979))
  have e988 : Rp S2 _ v986 v987 := (spn (app e974 (lfp (spn (snn (ann (rn v982) (rn v982)) (rn 1)) (rn 1)))) (mnn (rn v984) e863))
  have e989 := slk e861 p1 e983 e981 e985 rfl
  have e992 : Tb v990 v991 _ _ := tb_ok e867 e869 e871
  have e995 : _ ≤ (nn v994) := upn (mnn (rn ep2) (rn v993))
  have e997 : |_-(nn v996)| ≤ nn 1 := rdn (mnn (rn ep2) (rn v993))
  have e999 : _ ≤ (nn v998) := upn (mnn (rn v994) (rn v993))
  have e1002 : Rp S2 _ v1000 v1001 := (spn (app e988 (lfp (spn (snn (ann (rn v996) (rn v996)) (rn 1)) (rn 1)))) (mnn (rn v998) e869))
  have e1003 := slk e867 p2 e997 e995 e999 rfl
  have e1006 : Tb v1004 v1005 _ _ := tb_ok e873 e875 e877
  have e1009 : _ ≤ (nn v1008) := upn (mnn (rn ep3) (rn v1007))
  have e1011 : |_-(nn v1010)| ≤ nn 1 := rdn (mnn (rn ep3) (rn v1007))
  have e1013 : _ ≤ (nn v1012) := upn (mnn (rn v1008) (rn v1007))
  have e1016 : Rp S2 _ v1014 v1015 := (spn (app e1002 (lfp (spn (snn (ann (rn v1010) (rn v1010)) (rn 1)) (rn 1)))) (mnn (rn v1012) e875))
  have e1017 := slk e873 p3 e1011 e1009 e1013 rfl
  have e1020 : Tb v1018 v1019 _ _ := tb_ok e879 e881 e883
  have e1023 : _ ≤ (nn v1022) := upn (mnn (rn ep4) (rn v1021))
  have e1025 : |_-(nn v1024)| ≤ nn 1 := rdn (mnn (rn ep4) (rn v1021))
  have e1027 : _ ≤ (nn v1026) := upn (mnn (rn v1022) (rn v1021))
  have e1030 : Rp S2 _ v1028 v1029 := (spn (app e1016 (lfp (spn (snn (ann (rn v1024) (rn v1024)) (rn 1)) (rn 1)))) (mnn (rn v1026) e881))
  have e1031 := slk e879 p4 e1025 e1023 e1027 rfl
  have e1034 : Tb v1032 v1033 _ _ := tb_ok e885 e887 e889
  have e1037 : _ ≤ (nn v1036) := upn (mnn (rn ep5) (rn v1035))
  have e1039 : |_-(nn v1038)| ≤ nn 1 := rdn (mnn (rn ep5) (rn v1035))
  have e1041 : _ ≤ (nn v1040) := upn (mnn (rn v1036) (rn v1035))
  have e1044 : Rp S2 _ v1042 v1043 := (spn (app e1030 (lfp (spn (snn (ann (rn v1038) (rn v1038)) (rn 1)) (rn 1)))) (mnn (rn v1040) e887))
  have e1045 := slk e885 p5 e1039 e1037 e1041 rfl
  have e1050 : Rn S1 _ v1049  := (ann e893 e899)
  have e1057 : Rn S1 (1-(nn v1054)) v1056 := cmpl (Nat.min_le_right _ _)
  have e1059 := rat (t:=v1054) (D:=v1058) (I:=v1055) e891 e897 e893 e895 e899 e901 (by opq; linear_combination p0) rfl rfl
  have e1061 : |_-(nn v1060)| ≤ nn 1 := rdn (mnn (rn v1055) e1057)
  have e1063 : |_-(nn v1062)| ≤ nn 1 := rdn (mnn (rn v1055) (rn v1054))
  have e1066 : Rp S2 _ v1064 v1065 := (snn (lfn rone) (mnn (rn v1055) e1050))
  have e1069 : |_-(vv v1067 v1068)| ≤ nn 1 := rdp e1066
  have e1072 : Rp S2 _ v1070 v1071 := (snn (mnn e1057 e893) (mnn (rn v1054) e899))
  have e1075 : |_-(vv v1073 v1074)| ≤ nn 1 := rdp e1072
  have e1077 : _ ≤ (nn v1076) := upn (ann (lfn (ann (rn (v1067+v1068)) (rn 1))) (mnn (rn v1055) (ann e895 e901)))
  have e1078 : abs (_) ≤ (nn v1076) := le_trans (fs (fa (abp (rv v1067 v1068)) e1069) (fm (abn (rn v1055)) (fa e891.1 e897.1))) e1077
  have e1080 : _ ≤ (nn v1079) := upn (ann (ann (ann (mnn (rn v1058) (rn v1076)) (mnn (rn v1055) (ann (rn (v1073+v1074)) (rn 1)))) (mnn (rn 1) e895)) (mnn (rn 1) e901))
  have e1081 : abs ((rt (y0+y5) (y3+y6))-((nn v1054)+(nn v1060)*(d0+d5)-(nn v1062)*(d3+d6))) ≤ (nn v1079) := le_trans (cv (fs (fa (fa (fm e1059.1 e1078) (fm (abn (rn v1055)) (fa (abp (rv v1073 v1074)) e1075))) (fm e1061 e891.1)) (fm e1063 e897.1)) (by opq; linear_combination e1059.2)) e1080
  have e1083 : _ ≤ (nn v1082) := upn (ann (ann (lfn (rn v1079)) (mnn (rn v1060) e895)) (mnn (rn v1062) e901))
  have e1084 : abs ((rt (y0+y5) (y3+y6))-(nn v1054)) ≤ (nn v1082) := le_trans (cv (fs (fa e1081 (fm (abn (rn v1060)) e891.1)) (fm (abn (rn v1062)) e897.1)) (by opq; ring1)) e1083
  have e1089 : Rn S1 _ v1088  := (ann e899 e905)
  have e1096 : Rn S1 (1-(nn v1093)) v1095 := cmpl (Nat.min_le_right _ _)
  have e1098 := rat (t:=v1093) (D:=v1097) (I:=v1094) e897 e903 e899 e901 e905 e907 (by opq; linear_combination p1) rfl rfl
  have e1100 : |_-(nn v1099)| ≤ nn 1 := rdn (mnn (rn v1094) e1096)
  have e1102 : |_-(nn v1101)| ≤ nn 1 := rdn (mnn (rn v1094) (rn v1093))
  have e1105 : Rp S2 _ v1103 v1104 := (snn (lfn rone) (mnn (rn v1094) e1089))
  have e1108 : |_-(vv v1106 v1107)| ≤ nn 1 := rdp e1105
  have e1111 : Rp S2 _ v1109 v1110 := (snn (mnn e1096 e899) (mnn (rn v1093) e905))
  have e1114 : |_-(vv v1112 v1113)| ≤ nn 1 := rdp e1111
  have e1116 : _ ≤ (nn v1115) := upn (ann (lfn (ann (rn (v1106+v1107)) (rn 1))) (mnn (rn v1094) (ann e901 e907)))
  have e1117 : abs (_) ≤ (nn v1115) := le_trans (fs (fa (abp (rv v1106 v1107)) e1108) (fm (abn (rn v1094)) (fa e897.1 e903.1))) e1116
  have e1119 : _ ≤ (nn v1118) := upn (ann (ann (ann (mnn (rn v1097) (rn v1115)) (mnn (rn v1094) (ann (rn (v1112+v1113)) (rn 1)))) (mnn (rn 1) e901)) (mnn (rn 1) e907))
  have e1120 : abs ((rt (y3+y6) (y1+y4))-((nn v1093)+(nn v1099)*(d3+d6)-(nn v1101)*(d1+d4))) ≤ (nn v1118) := le_trans (cv (fs (fa (fa (fm e1098.1 e1117) (fm (abn (rn v1094)) (fa (abp (rv v1112 v1113)) e1114))) (fm e1100 e897.1)) (fm e1102 e903.1)) (by opq; linear_combination e1098.2)) e1119
  have e1122 : _ ≤ (nn v1121) := upn (ann (ann (lfn (rn v1118)) (mnn (rn v1099) e901)) (mnn (rn v1101) e907))
  have e1123 : abs ((rt (y3+y6) (y1+y4))-(nn v1093)) ≤ (nn v1121) := le_trans (cv (fs (fa e1120 (fm (abn (rn v1099)) e897.1)) (fm (abn (rn v1101)) e903.1)) (by opq; ring1)) e1122
  have e1128 : Rn S1 _ v1127  := (ann e905 e893)
  have e1135 : Rn S1 (1-(nn v1132)) v1134 := cmpl (Nat.min_le_right _ _)
  have e1137 := rat (t:=v1132) (D:=v1136) (I:=v1133) e903 e891 e905 e907 e893 e895 (by opq; linear_combination p3) rfl rfl
  have e1139 : |_-(nn v1138)| ≤ nn 1 := rdn (mnn (rn v1133) e1135)
  have e1141 : |_-(nn v1140)| ≤ nn 1 := rdn (mnn (rn v1133) (rn v1132))
  have e1144 : Rp S2 _ v1142 v1143 := (snn (lfn rone) (mnn (rn v1133) e1128))
  have e1147 : |_-(vv v1145 v1146)| ≤ nn 1 := rdp e1144
  have e1150 : Rp S2 _ v1148 v1149 := (snn (mnn e1135 e905) (mnn (rn v1132) e893))
  have e1153 : |_-(vv v1151 v1152)| ≤ nn 1 := rdp e1150
  have e1155 : _ ≤ (nn v1154) := upn (ann (lfn (ann (rn (v1145+v1146)) (rn 1))) (mnn (rn v1133) (ann e907 e895)))
  have e1156 : abs (_) ≤ (nn v1154) := le_trans (fs (fa (abp (rv v1145 v1146)) e1147) (fm (abn (rn v1133)) (fa e903.1 e891.1))) e1155
  have e1158 : _ ≤ (nn v1157) := upn (ann (ann (ann (mnn (rn v1136) (rn v1154)) (mnn (rn v1133) (ann (rn (v1151+v1152)) (rn 1)))) (mnn (rn 1) e907)) (mnn (rn 1) e895))
  have e1159 : abs ((rt (y1+y4) (y0+y5))-((nn v1132)+(nn v1138)*(d1+d4)-(nn v1140)*(d0+d5))) ≤ (nn v1157) := le_trans (cv (fs (fa (fa (fm e1137.1 e1156) (fm (abn (rn v1133)) (fa (abp (rv v1151 v1152)) e1153))) (fm e1139 e903.1)) (fm e1141 e891.1)) (by opq; linear_combination e1137.2)) e1158
  have e1161 : _ ≤ (nn v1160) := upn (ann (ann (lfn (rn v1157)) (mnn (rn v1138) e907)) (mnn (rn v1140) e895))
  have e1162 : abs ((rt (y1+y4) (y0+y5))-(nn v1132)) ≤ (nn v1160) := le_trans (cv (fs (fa e1159 (fm (abn (rn v1138)) e903.1)) (fm (abn (rn v1140)) e891.1)) (by opq; ring1)) e1161
  have e1167 : Rn S1 _ v1166  := (ann e911 e917)
  have e1174 : Rn S1 (1-(nn v1171)) v1173 := cmpl (Nat.min_le_right _ _)
  have e1176 := rat (t:=v1171) (D:=v1175) (I:=v1172) e909 e915 e911 e913 e917 e919 (by opq; linear_combination p0) rfl rfl
  … (132 more lines like those above)
  have e1515 : |_-(nn v1514)| ≤ nn 1 := rdn (mnn (rn v1054) e1096)
  have e1517 : |_-(nn v1516)| ≤ nn 1 := rdn (mnn e1096 (rn v1060))
  have e1519 : |_-(nn v1518)| ≤ nn 1 := rdn (ann (mnn e1096 (rn v1062)) (mnn (rn v1054) (rn v1099)))
  have e1521 : |_-(nn v1520)| ≤ nn 1 := rdn (mnn (rn v1054) (rn v1101))
  have e1523 : _ ≤ (nn v1522) := upn (ann (ann (ann (ann (mnn e1096 (rn v1079)) (mnn (rn v1054) (rn v1118))) (mnn (rn v1082) (rn v1121))) (lfn (rn 1))) (ann (ann (mnn (rn 1) e895) (mnn (rn 1) e901)) (mnn (rn 1) e907)))
  have e1524 : abs ((rt (y0+y5) (y3+y6))*(1-(rt (y3+y6) (y1+y4)))-((nn v1514)+((((nn v1516)*(d0+d5))+((nn v1518)*(-(d3+d6))))+((nn v1520)*(d1+d4))))) ≤ (nn v1522) := le_trans (cv (fa (fa (fs (fs (fm (abn e1096) e1081) (fm (abn (rn v1054)) e1120)) (fm e1084 e1123)) e1515) (fa (fa (fm e1517 e891.1) (fm e1519 (fn e897.1))) (fm e1521 e903.1))) (by opq; ring1)) e1523
  have e1526 : _ ≤ (nn v1525) := upn (ann (lfn (ann (rn v1522) (rn v1514))) (ann (ann (mnn (rn v1516) e895) (mnn (rn v1518) e901)) (mnn (rn v1520) e907)))
  have e1527 : abs ((rt (y0+y5) (y3+y6))*(1-(rt (y3+y6) (y1+y4)))) ≤ (nn v1525) := le_trans (cv (fa (fa e1524 (abn (rn v1514))) (fa (fa (fm (abn (rn v1516)) e891.1) (fm (abn (rn v1518)) (fn e897.1))) (fm (abn (rn v1520)) e903.1))) (by opq; ring1)) e1526
  have e1528 : |km3-(nn 312841)| ≤ nn 1 := kme3
  have e1530 : Rn S1 _ v1529  := (ann (rn 312841) (rn 312841))
  have e1533 : Rp S2 _ v1531 v1532 := (snn (lfn (rn 312841)) (mnn e1530 (rn v1514)))
  have e1536 : |_-(vv v1534 v1535)| ≤ nn 1 := rdp e1533
  have e1538 : |_-(nn v1537)| ≤ nn 1 := rdn (mnn e1530 (rn v1516))
  have e1540 : |_-(nn v1539)| ≤ nn 1 := rdn (mnn e1530 (rn v1518))
  have e1542 : |_-(nn v1541)| ≤ nn 1 := rdn (mnn e1530 (rn v1520))
  have e1544 : _ ≤ (nn v1543) := upn (ann (ann (ann (mnn (rn 1) (ann (ann rone (rn v1525)) (rn v1525))) (mnn e1530 (rn v1522))) (lfn (rn 1))) (ann (ann (mnn (rn 1) e895) (mnn (rn 1) e901)) (mnn (rn 1) e907)))
  have e1545 : abs ((km3*(1-2*((rt (y0+y5) (y3+y6))*(1-(rt (y3+y6) (y1+y4))))))-((vv v1534 v1535)-((nn v1537)*(d0+d5)-(nn v1539)*(d3+d6)+(nn v1541)*(d1+d4)))) ≤ (nn v1543) := le_trans (cv (fs (fa (fs (fm e1528 (fs (fs (abn rone) e1527) e1527)) (fm (abn e1530) e1524)) e1536) (fa (fa (fm e1538 e891.1) (fm e1540 (fn e897.1))) (fm e1542 e903.1))) (by opq; ring1)) e1544
  have e1547 : _ ≤ (nn v1546) := upn (ann (lfn (rn v1543)) (ann (ann (mnn (rn v1537) e895) (mnn (rn v1539) e901)) (mnn (rn v1541) e907)))
  have e1548 : abs ((km3*(1-2*((rt (y0+y5) (y3+y6))*(1-(rt (y3+y6) (y1+y4))))))-(vv v1534 v1535)) ≤ (nn v1546) := le_trans (cv (fs e1545 (fa (fa (fm (abn (rn v1537)) e891.1) (fm (abn (rn v1539)) (fn e897.1))) (fm (abn (rn v1541)) e903.1))) (by opq; ring1)) e1547
  have e1550 : |_-(nn v1549)| ≤ nn 1 := rdn (mnn (rn v1093) e1135)
  have e1552 : |_-(nn v1551)| ≤ nn 1 := rdn (mnn e1135 (rn v1099))
  have e1554 : |_-(nn v1553)| ≤ nn 1 := rdn (ann (mnn e1135 (rn v1101)) (mnn (rn v1093) (rn v1138)))
  have e1556 : |_-(nn v1555)| ≤ nn 1 := rdn (mnn (rn v1093) (rn v1140))
  have e1558 : _ ≤ (nn v1557) := upn (ann (ann (ann (ann (mnn e1135 (rn v1118)) (mnn (rn v1093) (rn v1157))) (mnn (rn v1121) (rn v1160))) (lfn (rn 1))) (ann (ann (mnn (rn 1) e901) (mnn (rn 1) e907)) (mnn (rn 1) e895)))
  have e1559 : abs ((rt (y3+y6) (y1+y4))*(1-(rt (y1+y4) (y0+y5)))-((nn v1549)+((((nn v1551)*(d3+d6))+((nn v1553)*(-(d1+d4))))+((nn v1555)*(d0+d5))))) ≤ (nn v1557) := le_trans (cv (fa (fa (fs (fs (fm (abn e1135) e1120) (fm (abn (rn v1093)) e1159)) (fm e1123 e1162)) e1550) (fa (fa (fm e1552 e897.1) (fm e1554 (fn e903.1))) (fm e1556 e891.1))) (by opq; ring1)) e1558
  have e1561 : _ ≤ (nn v1560) := upn (ann (lfn (ann (rn v1557) (rn v1549))) (ann (ann (mnn (rn v1551) e901) (mnn (rn v1553) e907)) (mnn (rn v1555) e895)))
  have e1562 : abs ((rt (y3+y6) (y1+y4))*(1-(rt (y1+y4) (y0+y5)))) ≤ (nn v1560) := le_trans (cv (fa (fa e1559 (abn (rn v1549))) (fa (fa (fm (abn (rn v1551)) e897.1) (fm (abn (rn v1553)) (fn e903.1))) (fm (abn (rn v1555)) e891.1))) (by opq; ring1)) e1561
  have e1563 : |km1-(nn 1780006)| ≤ nn 1 := kme1
  have e1565 : Rn S1 _ v1564  := (ann (rn 1780006) (rn 1780006))
  have e1568 : Rp S2 _ v1566 v1567 := (snn (lfn (rn 1780006)) (mnn e1565 (rn v1549)))
  have e1571 : |_-(vv v1569 v1570)| ≤ nn 1 := rdp e1568
  have e1573 : |_-(nn v1572)| ≤ nn 1 := rdn (mnn e1565 (rn v1551))
  have e1575 : |_-(nn v1574)| ≤ nn 1 := rdn (mnn e1565 (rn v1553))
  have e1577 : |_-(nn v1576)| ≤ nn 1 := rdn (mnn e1565 (rn v1555))
  have e1579 : _ ≤ (nn v1578) := upn (ann (ann (ann (mnn (rn 1) (ann (ann rone (rn v1560)) (rn v1560))) (mnn e1565 (rn v1557))) (lfn (rn 1))) (ann (ann (mnn (rn 1) e901) (mnn (rn 1) e907)) (mnn (rn 1) e895)))
  have e1580 : abs ((km1*(1-2*((rt (y3+y6) (y1+y4))*(1-(rt (y1+y4) (y0+y5))))))-((vv v1569 v1570)-((nn v1572)*(d3+d6)-(nn v1574)*(d1+d4)+(nn v1576)*(d0+d5)))) ≤ (nn v1578) := le_trans (cv (fs (fa (fs (fm e1563 (fs (fs (abn rone) e1562) e1562)) (fm (abn e1565) e1559)) e1571) (fa (fa (fm e1573 e897.1) (fm e1575 (fn e903.1))) (fm e1577 e891.1))) (by opq; ring1)) e1579
  have e1582 : _ ≤ (nn v1581) := upn (ann (lfn (rn v1578)) (ann (ann (mnn (rn v1572) e901) (mnn (rn v1574) e907)) (mnn (rn v1576) e895)))
  have e1583 : abs ((km1*(1-2*((rt (y3+y6) (y1+y4))*(1-(rt (y1+y4) (y0+y5))))))-(vv v1569 v1570)) ≤ (nn v1581) := le_trans (cv (fs e1580 (fa (fa (fm (abn (rn v1572)) e897.1) (fm (abn (rn v1574)) (fn e903.1))) (fm (abn (rn v1576)) e891.1))) (by opq; ring1)) e1582
  have e1585 : |_-(nn v1584)| ≤ nn 1 := rdn (mnn (rn v1132) e1057)
  have e1587 : |_-(nn v1586)| ≤ nn 1 := rdn (mnn e1057 (rn v1138))
  have e1589 : |_-(nn v1588)| ≤ nn 1 := rdn (ann (mnn e1057 (rn v1140)) (mnn (rn v1132) (rn v1060)))
  have e1591 : |_-(nn v1590)| ≤ nn 1 := rdn (mnn (rn v1132) (rn v1062))
  have e1593 : _ ≤ (nn v1592) := upn (ann (ann (ann (ann (mnn e1057 (rn v1157)) (mnn (rn v1132) (rn v1079))) (mnn (rn v1160) (rn v1082))) (lfn (rn 1))) (ann (ann (mnn (rn 1) e907) (mnn (rn 1) e895)) (mnn (rn 1) e901)))
  have e1594 : abs ((rt (y1+y4) (y0+y5))*(1-(rt (y0+y5) (y3+y6)))-((nn v1584)+((((nn v1586)*(d1+d4))+((nn v1588)*(-(d0+d5))))+((nn v1590)*(d3+d6))))) ≤ (nn v1592) := le_trans (cv (fa (fa (fs (fs (fm (abn e1057) e1159) (fm (abn (rn v1132)) e1081)) (fm e1162 e1084)) e1585) (fa (fa (fm e1587 e903.1) (fm e1589 (fn e891.1))) (fm e1591 e897.1))) (by opq; ring1)) e1593
  have e1596 : _ ≤ (nn v1595) := upn (ann (lfn (ann (rn v1592) (rn v1584))) (ann (ann (mnn (rn v1586) e907) (mnn (rn v1588) e895)) (mnn (rn v1590) e901)))
  have e1597 : abs ((rt (y1+y4) (y0+y5))*(1-(rt (y0+y5) (y3+y6)))) ≤ (nn v1595) := le_trans (cv (fa (fa e1594 (abn (rn v1584))) (fa (fa (fm (abn (rn v1586)) e903.1) (fm (abn (rn v1588)) (fn e891.1))) (fm (abn (rn v1590)) e897.1))) (by opq; ring1)) e1596
  have e1598 : |km0-(nn 1780006)| ≤ nn 1 := kme0
  have e1600 : Rn S1 _ v1599  := (ann (rn 1780006) (rn 1780006))
  have e1603 : Rp S2 _ v1601 v1602 := (snn (lfn (rn 1780006)) (mnn e1600 (rn v1584)))
  have e1606 : |_-(vv v1604 v1605)| ≤ nn 1 := rdp e1603
  have e1608 : |_-(nn v1607)| ≤ nn 1 := rdn (mnn e1600 (rn v1586))
  have e1610 : |_-(nn v1609)| ≤ nn 1 := rdn (mnn e1600 (rn v1588))
  have e1612 : |_-(nn v1611)| ≤ nn 1 := rdn (mnn e1600 (rn v1590))
  have e1614 : _ ≤ (nn v1613) := upn (ann (ann (ann (mnn (rn 1) (ann (ann rone (rn v1595)) (rn v1595))) (mnn e1600 (rn v1592))) (lfn (rn 1))) (ann (ann (mnn (rn 1) e907) (mnn (rn 1) e895)) (mnn (rn 1) e901)))
  have e1615 : abs ((km0*(1-2*((rt (y1+y4) (y0+y5))*(1-(rt (y0+y5) (y3+y6))))))-((vv v1604 v1605)-((nn v1607)*(d1+d4)-(nn v1609)*(d0+d5)+(nn v1611)*(d3+d6)))) ≤ (nn v1613) := le_trans (cv (fs (fa (fs (fm e1598 (fs (fs (abn rone) e1597) e1597)) (fm (abn e1600) e1594)) e1606) (fa (fa (fm e1608 e903.1) (fm e1610 (fn e891.1))) (fm e1612 e897.1))) (by opq; ring1)) e1614
  have e1617 : _ ≤ (nn v1616) := upn (ann (lfn (rn v1613)) (ann (ann (mnn (rn v1607) e907) (mnn (rn v1609) e895)) (mnn (rn v1611) e901)))
  have e1618 : abs ((km0*(1-2*((rt (y1+y4) (y0+y5))*(1-(rt (y0+y5) (y3+y6))))))-(vv v1604 v1605)) ≤ (nn v1616) := le_trans (cv (fs e1615 (fa (fa (fm (abn (rn v1607)) e903.1) (fm (abn (rn v1609)) (fn e891.1))) (fm (abn (rn v1611)) e897.1))) (by opq; ring1)) e1617
  have e1620 : |_-(nn v1619)| ≤ nn 1 := rdn (mnn (rn v1171) e1213)
  have e1622 : |_-(nn v1621)| ≤ nn 1 := rdn (mnn e1213 (rn v1177))
  have e1624 : |_-(nn v1623)| ≤ nn 1 := rdn (ann (mnn e1213 (rn v1179)) (mnn (rn v1171) (rn v1216)))
  … (167 more lines like those above)
  have e1933 : abs ((km1*(1-2*((rt (y2+y6) (y1+y5))*(1-(rt (y1+y5) (y0+y4))))))-(vv v1919 v1920)) ≤ (nn v1931) := le_trans (cv (fs e1930 (fa (fa (fm (abn (rn v1922)) e957.1) (fm (abn (rn v1924)) (fn e945.1))) (fm (abn (rn v1926)) e951.1))) (by opq; ring1)) e1932
  exact gd_of (tk10.ok (z:=(nn rhoN+nn ep0/(y0+y3+y5+y6)+nn ep1/(y1+y3+y4+y6)+nn ep2/(y2+y3+y4+y5)+nn ep3/(y0+y1+y4+y5)+nn ep4/(y0+y2+y4+y6)+nn ep5/(y1+y2+y5+y6))) (G:=0) (rn h0) (rn h1) (rn h2) (rn h3) (rn h4) (rn h5) (rn h6) e857 e863 e869 e875 e881 e887 e859 e865 e871 e877 e883 e889 e814 e817 e820 e823 e826 e829 e832 b0.1 b1.1 b2.1 b3.1 b4.1 b5.1 b6.1 e855 e861 e867 e873 e879 e885 rfl (rv v1534 v1535) (rv v1569 v1570) (rv v1604 v1605) (rv v1639 v1640) (rv v1674 v1675) (rv v1709 v1710) (rv v1744 v1745) (rv v1779 v1780) (rv v1814 v1815) (rv v1849 v1850) (rv v1884 v1885) (rv v1919 v1920) (rn v1537) (rn v1539) (rn v1541) (rn v1572) (rn v1574) (rn v1576) (rn v1607) (rn v1609) (rn v1611) (rn v1642) (rn v1644) (rn v1646) (rn v1677) (rn v1679) (rn v1681) (rn v1712) (rn v1714) (rn v1716) (rn v1747) (rn v1749) (rn v1751) (rn v1782) (rn v1784) (rn v1786) (rn v1817) (rn v1819) (rn v1821) (rn v1852) (rn v1854) (rn v1856) (rn v1887) (rn v1889) (rn v1891) (rn v1922) (rn v1924) (rn v1926) (rn v1543) (rn v1578) (rn v1613) (rn v1648) (rn v1683) (rn v1718) (rn v1753) (rn v1788) (rn v1823) (rn v1858) (rn v1893) (rn v1928) (rn v1546) (rn v1581) (rn v1616) (rn v1651) (rn v1686) (rn v1721) (rn v1756) (rn v1791) (rn v1826) (rn v1861) (rn v1896) (rn v1931) e1044 (rn v970) (rn v984) (rn v998) (rn v1012) (rn v1026) (rn v1040) e1545 e1548 e1580 e1583 e1615 e1618 e1650 e1653 e1685 e1688 e1720 e1723 e1755 e1758 e1790 e1793 e1825 e1828 e1860 e1863 e1895 e1898 e1930 e1933 (by opq; linear_combination e975+e989+e1003+e1017+e1031+e1045) e964 e978 e992 e1006 e1020 e1034 _ nT_lt zrp zrp zrp zrp zrp zrp zrp zrp (by simp) H)
end Fx
end

noncomputable section
namespace Fx
open Real Numerics
variable {r0 r1 r2 r3 r4 r5 : ℝ}
lemma nn_add (a b) : nn (a+2*b) = nn a+2*nn b := by unfold nn; push_cast; /-> ⊢ (↑a + 2 * ↑b) / S1 = ↑a / S1 + 2 * (↑b / S1) -/ ring
lemma nn_le {a b} (h : a≤b) : nn a ≤ nn b := by unfold nn S1; /-> ⊢ ↑a / 4194304 ≤ ↑b / 4194304 -/ gcongr
lemma prn {a b c d x y} (A : Box a b x) (B : Box c d y) (o : x≤y) : ¬(d>0 ∧ c+2*d≤a) := fun h => by
  --> ⊢ False
  linarith [nn_le h.2,nn_add c d,A.1,B.2 h.1.ne']
lemma tw {a b t : ℕ} (h : (if a=0 then (if t>0 then 0 else b) else 1)=0) : a=0 ∧ (t=0 → b=0) := by grind
lemma Box.sp {l h y} (B : Box l h y) (s i : ℕ) : ∃ b<2, ∀ c, (s=i → c=b) → Box (nl s i c l h) (nh s i c l h) y := by
  by_cases e : s=i
  swap; /-> e : ¬s = i -/ exact ⟨0,by simp,by simp [nl,nh,e,B]⟩
  --> e : s = i
  rcases lt_or_ge y (nn l+2*nn (hf l h)) with k|k
  --> k : y < nn l + 2 * nn (hf l h)
  · exact ⟨0,by simp,by simp [nl,nh,e,Box,k,B.1]⟩
  --> k : nn l + 2 * nn (hf l h) ≤ y
  refine ⟨1,by simp,?_⟩
  --> ⊢ ∀ (c : ℕ), (s = i → c = 1) → Box (nl s i c l h) (nh s i c l h) y
  by_cases z : h=0
  --> z : h = 0
  · subst z; /-> B : Box l 0 y;  k : nn l + 2 * nn (hf l 0) ≤ y  ⊢ ∀ (c : ℕ), (s = i → c = 1) → Box (nl s i c l 0) (nh s i c l 0) y -/ simp [nl,nh,e,Box,nn_add,k]
  --> z : ¬h = 0
  have := nn_le (show h ≤ 0+2*hf l h by simp [hf,z]; /-> ⊢ h ≤ 2 * ((h + 1) / 2) -/ omega)
  --> this : nn h ≤ nn (0 + 2 * hf l h)
  simp [nl,nh,e,Box,nn_add,k,z]; intro
  --> a✝ : ¬hf l h = 0  ⊢ y < nn l + 2 * nn (hf l h) + 2 * nn (hf l h)
  linarith [B.2 z,nn_add 0 (hf l h),show nn 0=0 by simp [nn]]
def cs (a b c : ℝ) : ℝ := (a^2+b^2-c^2)/(2*a*b)
lemma cs_eq {a b c P N O k : ℝ} (p : 0<a) (q : 0<b) (ha : a=P+N) (hb : b=N+O) (hc : c=O+P) : k*(1-2*(rt P N*(1-rt N O))) = k*cs a b c := by
  subst ha hb hc; unfold rt cs; field_simp; /-> p : 0 < P + N;  q : 0 < N + O  ⊢ k * 2 * ((P + N) * (N + O) - 2 * P * (N + O - N)) = k * ((P + N) ^ 2 + (N + O) ^ 2 - (O + P) ^ 2) -/ ring
def Tr (a b c : ℝ) : Prop := a≤b+c ∧ b≤a+c ∧ c≤a+b
def Er (r0 r1 r2 r3 r4 r5 : ℝ) (j : ℕ) : ℝ := Ek j r0 r1 r2 r3 r4 r5 (km3*cs r0 r1 r3) (km1*cs r1 r3 r0) (km0*cs r3 r0 r1) (km3*cs r0 r2 r4) (km2*cs r2 r4 r0) (km0*cs r4 r0 r2) (km3*cs r1 r2 r5) (km2*cs r2 r5 r1) (km1*cs r5 r1 r2) (km0*cs r3 r4 r5) (km2*cs r4 r5 r3) (km1*cs r5 r3 r4) (nn rhoN+nn ep0/r0+nn ep1/r1+nn ep2/r2+nn ep3/r3+nn ep4/r4+nn ep5/r5)
def GR (r0 r1 r2 r3 r4 r5 : ℝ) : Prop := Gd r0 r1 r2 r3 r4 r5 (Er r0 r1 r2 r3 r4 r5)
lemma gd_cg {E} (h : Gd r0 r1 r2 r3 r4 r5 E) (e : ∀ j, E j = Er r0 r1 r2 r3 r4 r5 j) : GR r0 r1 r2 r3 r4 r5 := by rwa [funext e] at h
lemma ek_cg {j z a0 b0 a1 b1 a2 b2 a3 b3 a4 b4 a5 b5 a6 b6 a7 b7 a8 b8 a9 b9 a10 b10 a11 b11} (h0 : a0=b0) (h1 : a1=b1) (h2 : a2=b2) (h3 : a3=b3) (h4 : a4=b4) (h5 : a5=b5) (h6 : a6=b6) (h7 : a7=b7) (h8 : a8=b8) (h9 : a9=b9) (h10 : a10=b10) (h11 : a11=b11) : Ek j r0 r1 r2 r3 r4 r5 a0 a1 a2 a3 a4 a5 a6 a7 a8 a9 a10 a11 z = Ek j r0 r1 r2 r3 r4 r5 b0 b1 b2 b3 b4 b5 b6 b7 b8 b9 b10 b11 z := by simp only [*]
lemma sum2 (f : ℕ → ℝ) (n) : ∑ j ∈ Finset.range (2*n), f j = ∑ j ∈ Finset.range n, (f (2*j)+f (2*j+1)) := by
  induction n with
  | zero => simp
  | succ n ih => simp [Nat.mul_succ,Finset.sum_range_succ,ih,add_assoc]
lemma gr_sw (h : GR r1 r0 r2 r3 r5 r4) : GR r0 r1 r2 r3 r4 r5 := by
  have K (j k) (h0 : ix j 0 = ix k 1) (h1 : ix j 1 = ix k 0) (h2 : ix j 2 = ix k 2) (h3 : ix j 3 = ix k 3) (h4 : ix j 4 = ix k 5) (h5 : ix j 5 = ix k 4) : exp (-Sk j r1 r0 r2 r3 r5 r4)*Er r1 r0 r2 r3 r5 r4 j = exp (-Sk k r0 r1 r2 r3 r4 r5)*Er r0 r1 r2 r3 r4 r5 k := by
    refine congrArg₂ (fun a b => exp (-a)*b) ?_ ?_ <;> simp only [Sk,Er,Ek,cs,h0,h1,h2,h3,h4,h5,km0,km1,ep0,ep1,ep4,ep5] <;> ring
  unfold GR Gd at *
  --> h : 0 ≤ ∑ j ∈ Finset.range (2 * nT), rexp (-Sk j r1 r0 r2 r3 r5 r4) * Er r1 r0 r2 r3 r5 r4 j
  --> ⊢ 0 ≤ ∑ j ∈ Finset.range (2 * nT), rexp (-Sk j r0 r1 r2 r3 r4 r5) * Er r0 r1 r2 r3 r4 r5 j
  rw [sum2] at h ⊢
  --> h : 0 ≤ ∑ j ∈ Finset.range nT, (rexp (-Sk (2 * j) r1 r0 r2 r3 r5 r4) * Er r1 r0 r2 r3 r5 r4 (2 * j) + rexp (-Sk (2 * j + 1) r1 r0 r2 r3 r5 r4) * Er r1 r0 r2 r3 r5 r4 (2 * j + 1))
  --> ⊢ 0 ≤ ∑ j ∈ Finset.range nT, (rexp (-Sk (2 * j) r0 r1 r2 r3 r4 r5) * Er r0 r1 r2 r3 r4 r5 (2 * j) + rexp (-Sk (2 * j + 1) r0 r1 r2 r3 r4 r5) * Er r0 r1 r2 r3 r4 r5 (2 * j + 1))
  refine h.trans_eq (Finset.sum_congr rfl fun j _ => ?_)
  --> j : ℕ;  x✝ : j ∈ Finset.range nT
  --> ⊢ rexp (-Sk (2 * j) r1 r0 r2 r3 r5 r4) * Er r1 r0 r2 r3 r5 r4 (2 * j) + rexp (-Sk (2 * j + 1) r1 r0 r2 r3 r5 r4) * Er r1 r0 r2 r3 r5 r4 (2 * j + 1) = … + …
  rw [K (2*j) (2*j+1),K (2*j+1) (2*j),add_comm] <;> simp [ix] <;> omega
end Fx
end

noncomputable section
namespace Fx
open Real Numerics
variable [F : FA] {y0 y1 y2 y3 y4 y5 y6 r0 r1 r2 r3 r4 r5 : ℝ}
lemma pre_ok {i0 j0 c0 i1 j1 c1 i2 j2 c2 i3 j3 c3 i4 j4 c4 i5 j5 c5 l0 l1 l2 l3 l4 l5 l6 h0 h1 h2 h3 h4 h5 h6 : ℕ} (B0 : Box l0 h0 y0) (B1 : Box l1 h1 y1) (B2 : Box l2 h2 y2) (B3 : Box l3 h3 y3) (B4 : Box l4 h4 y4) (B5 : Box l5 h5 y5) (B6 : Box l6 h6 y6) (k : ℕ) : ∀ {m w g0 g1 g2 g3 g4 g5 : ℕ}, pre k m w g0 g1 g2 g3 g4 g5 i0 j0 c0 i1 j1 c1 i2 j2 c2 i3 j3 c3 i4 j4 c4 i5 j5 c5 l0 l1 l2 l3 l4 l5 l6 h0 h1 h2 h3 h4 h5 h6 = 0 → GY y0 y1 y2 y3 y4 y5 y6 := by
  induction k using Nat.strong_induction_on with | _ k ih => ?_
  --> ih : ∀ m < k, ∀ {m_1 w g0 g1 g2 g3 g4 g5 : ℕ}, pre m m_1 w g0 g1 g2 g3 g4 g5 i0 j0 c0 i1 j1 c1 i2 j2 c2 i3 j3 c3 i4 j4 c4 i5 j5 c5 l0 l1 l2 l3 l4 l5 l6 h0 h1 h2 h3 h4 h5 h6 = 0 → GY y0 y1 y2 y3 y4 y5 y6
  intro m w g0 g1 g2 g3 g4 g5 H
  --> m w g0 g1 g2 g3 g4 g5 : ℕ
  --> H : pre k m w g0 g1 g2 g3 g4 g5 i0 j0 c0 i1 j1 c1 i2 j2 c2 i3 j3 c3 i4 j4 c4 i5 j5 c5 l0 l1 l2 l3 l4 l5 l6 h0 h1 h2 h3 h4 h5 h6 = 0
  rw [pre.eq_def] at H
  extract_lets -merge at H
  --> H : (if k = 0 then leaf l0 l1 l2 l3 l4 l5 l6 h0 h1 h2 h3 h4 h5 h6 (min m s✝) (12884901888 + LG (z✝ / 4096)) n0✝ n1✝ n2✝ n3✝ n4✝ n5✝ else pre (k - 1) (min m s✝) z✝ n0✝ n1✝ n2✝ n3✝ n4✝ n5✝ i0 j0 c0 i1 j1 c1 i2 j2 c2 i3 j3 c3 i4 j4 c4 i5 j5 c5 l0 l1 l2 l3 l4 l5 l6 h0 h1 h2 h3 h4 h5 h6) = 0
  by_cases e : k=0
  --> e : k = 0
  · exact leaf_ok B0 B1 B2 B3 B4 B5 B6 ((if_pos e).symm.trans H)
  --> e : ¬k = 0
  · exact ih (k-1) (Nat.sub_one_lt e) ((if_neg e).symm.trans H)
lemma tree_ok (o : y0≤y1) (N : ¬GY y0 y1 y2 y3 y4 y5 y6) (f : ℕ) : ∀ (t : ℕ) {l0 l1 l2 l3 l4 l5 l6 h0 h1 h2 h3 h4 h5 h6 : ℕ} (B0 : Box l0 h0 y0) (B1 : Box l1 h1 y1) (B2 : Box l2 h2 y2) (B3 : Box l3 h3 y3) (B4 : Box l4 h4 y4) (B5 : Box l5 h5 y5) (B6 : Box l6 h6 y6), (∀ i<2^t, ∃ k, tree f t i k l0 l1 l2 l3 l4 l5 l6 h0 h1 h2 h3 h4 h5 h6 = 0) → False := by
  induction f with
  | zero =>
    --> ⊢ ∀ (t : ℕ) {l0 l1 l2 l3 l4 l5 l6 h0 h1 h2 h3 h4 h5 h6 : ℕ}, Box l0 h0 y0 → Box l1 h1 y1 → Box l2 h2 y2 → Box l3 h3 y3 → Box l4 h4 y4 → Box l5 h5 y5 → Box l6 h6 y6 → (∀ i < 2 ^ t, ∃ k, tree 0 t i k l0 l1 l2 l3 l4 l5 l6 h0 h1 h2 h3 h4 h5 h6 = 0) → False
    intro t l0 l1 l2 l3 l4 l5 l6 h0 h1 h2 h3 h4 h5 h6 B0 B1 B2 B3 B4 B5 B6 H
    --> t l0 l1 l2 l3 l4 l5 l6 h0 h1 h2 h3 h4 h5 h6 : ℕ;  B0 : Box l0 h0 y0;  B1 : Box l1 h1 y1
    --> B2 : Box l2 h2 y2;  B3 : Box l3 h3 y3;  B4 : Box l4 h4 y4;  B5 : Box l5 h5 y5;  B6 : Box l6 h6 y6
    --> H : ∀ i < 2 ^ t, ∃ k, tree 0 t i k l0 l1 l2 l3 l4 l5 l6 h0 h1 h2 h3 h4 h5 h6 = 0
    obtain ⟨k,H⟩ := H 0 (by positivity)
    --> k : ℕ;  H : tree 0 t 0 k l0 l1 l2 l3 l4 l5 l6 h0 h1 h2 h3 h4 h5 h6 = 0
    rw [tree.eq_def] at H; simp at H
  | succ f ih =>
    --> ih : ∀ (t : ℕ) {l0 l1 l2 l3 l4 l5 l6 h0 h1 h2 h3 h4 h5 h6 : ℕ}, Box l0 h0 y0 → Box l1 h1 y1 → Box l2 h2 y2 → Box l3 h3 y3 → Box l4 h4 y4 → Box l5 h5 y5 → Box l6 h6 y6 → (∀ i < 2 ^ t, ∃ k, tree f t i k l0 l1 l2 l3 l4 l5 l6 h0 h1 h2 h3 h4 h5 h6 = 0) → False
    --> ⊢ ∀ (t : ℕ) {l0 l1 l2 l3 l4 l5 l6 h0 h1 h2 h3 h4 h5 h6 : ℕ}, Box l0 h0 y0 → Box l1 h1 y1 → Box l2 h2 y2 → Box l3 h3 y3 → Box l4 h4 y4 → Box l5 h5 y5 → Box l6 h6 y6 → (∀ i < 2 ^ t, ∃ k, tree (f + 1) t i k l0 l1 l2 l3 l4 l5 l6 h0 h1 h2 h3 h4 h5 h6 = 0) → False
    intro t l0 l1 l2 l3 l4 l5 l6 h0 h1 h2 h3 h4 h5 h6 B0 B1 B2 B3 B4 B5 B6 H
    --> t l0 l1 l2 l3 l4 l5 l6 h0 h1 h2 h3 h4 h5 h6 : ℕ;  B0 : Box l0 h0 y0;  B1 : Box l1 h1 y1
    --> B2 : Box l2 h2 y2;  B3 : Box l3 h3 y3;  B4 : Box l4 h4 y4;  B5 : Box l5 h5 y5;  B6 : Box l6 h6 y6
    --> H : ∀ i < 2 ^ t, ∃ k, tree (f + 1) t i k l0 l1 l2 l3 l4 l5 l6 h0 h1 h2 h3 h4 h5 h6 = 0
    obtain ⟨s,hs⟩ : ∃ s, s = pick l0 l1 l2 l3 l4 l5 l6 h0 h1 h2 h3 h4 h5 h6 := ⟨_,rfl⟩
    have K (i) (hi : i<2^t) : ∃ q, tree f (t-1) (i/2) q (nl s 0 (if t=0 then 0 else i%2) l0 h0) (nl s 1 (if t=0 then 0 else i%2) l1 h1) (nl s 2 (if t=0 then 0 else i%2) l2 h2) (nl s 3 (if t=0 then 0 else i%2) l3 h3) (nl s 4 (if t=0 then 0 else i%2) l4 h4) (nl s 5 (if t=0 then 0 else i%2) l5 h5) (nl s 6 (if t=0 then 0 else i%2) l6 h6) (nh s 0 (if t=0 then 0 else i%2) l0 h0) (nh s 1 (if t=0 then 0 else i%2) l1 h1) (nh s 2 (if t=0 then 0 else i%2) l2 h2) (nh s 3 (if t=0 then 0 else i%2) l3 h3) (nh s 4 (if t=0 then 0 else i%2) l4 h4) (nh s 5 (if t=0 then 0 else i%2) l5 h5) (nh s 6 (if t=0 then 0 else i%2) l6 h6) = 0 ∧ (t=0 → tree f 0 0 q (nl s 0 1 l0 h0) (nl s 1 1 l1 h1) (nl s 2 1 l2 h2) (nl s 3 1 l3 h3) (nl s 4 1 l4 h4) (nl s 5 1 l5 h5) (nl s 6 1 l6 h6) (nh s 0 1 l0 h0) (nh s 1 1 l1 h1) (nh s 2 1 l2 h2) (nh s 3 1 l3 h3) (nh s 4 1 l4 h4) (nh s 5 1 l5 h5) (nh s 6 1 l6 h6) = 0) := by
      obtain ⟨k,H⟩ := H i hi
      --> k : ℕ;  H : tree (f + 1) t i k l0 l1 l2 l3 l4 l5 l6 h0 h1 h2 h3 h4 h5 h6 = 0
      rw [tree.eq_def,← hs,Nat.add_sub_cancel] at H
      extract_lets -merge v s' q b at H
      --> v s' q b : ℕ
      have v0 : ¬v=0 := fun e => gb e (fun e => N (pre_ok B0 B1 B2 B3 B4 B5 B6 _ ((test.eq_1 ..).symm.trans e))) (by simp)
      rw [if_neg (Nat.succ_ne_zero f),if_neg (not_or.2 ⟨v0,prn B0 B1 o⟩)] at H
      exact ⟨q,tw H⟩
    obtain ⟨b0,a0,C0⟩ := B0.sp s 0
    --> b0 : ℕ;  a0 : b0 < 2;  C0 : ∀ (c : ℕ), (s = 0 → c = b0) → Box (nl s 0 c l0 h0) (nh s 0 c l0 h0) y0
    obtain ⟨b1,a1,C1⟩ := B1.sp s 1
    --> b1 : ℕ;  a1 : b1 < 2;  C1 : ∀ (c : ℕ), (s = 1 → c = b1) → Box (nl s 1 c l1 h1) (nh s 1 c l1 h1) y1
    obtain ⟨b2,a2,C2⟩ := B2.sp s 2
    --> b2 : ℕ;  a2 : b2 < 2;  C2 : ∀ (c : ℕ), (s = 2 → c = b2) → Box (nl s 2 c l2 h2) (nh s 2 c l2 h2) y2
    obtain ⟨b3,a3,C3⟩ := B3.sp s 3
    --> b3 : ℕ;  a3 : b3 < 2;  C3 : ∀ (c : ℕ), (s = 3 → c = b3) → Box (nl s 3 c l3 h3) (nh s 3 c l3 h3) y3
    obtain ⟨b4,a4,C4⟩ := B4.sp s 4
    --> b4 : ℕ;  a4 : b4 < 2;  C4 : ∀ (c : ℕ), (s = 4 → c = b4) → Box (nl s 4 c l4 h4) (nh s 4 c l4 h4) y4
    obtain ⟨b5,a5,C5⟩ := B5.sp s 5
    --> b5 : ℕ;  a5 : b5 < 2;  C5 : ∀ (c : ℕ), (s = 5 → c = b5) → Box (nl s 5 c l5 h5) (nh s 5 c l5 h5) y5
    obtain ⟨b6,a6,C6⟩ := B6.sp s 6
    --> b6 : ℕ;  a6 : b6 < 2;  C6 : ∀ (c : ℕ), (s = 6 → c = b6) → Box (nl s 6 c l6 h6) (nh s 6 c l6 h6) y6
    obtain ⟨b,a,e0,e1,e2,e3,e4,e5,e6⟩ : ∃ b<2, (s=0 → b=b0) ∧ (s=1 → b=b1) ∧ (s=2 → b=b2) ∧ (s=3 → b=b3) ∧ (s=4 → b=b4) ∧ (s=5 → b=b5) ∧ (s=6 → b=b6) := ⟨if s=0 then b0 else if s=1 then b1 else if s=2 then b2 else if s=3 then b3 else if s=4 then b4 else if s=5 then b5 else if s=6 then b6 else 0,by clear hs K H ih; split_ifs <;> simp [*]⟩
    by_cases e : t=0
    --> e : t = 0
    · obtain ⟨q,u,v⟩ := K 0 (by positivity)
      --> q : ℕ
      --> v : t = 0 → tree f 0 0 q (nl s 0 1 l0 h0) (nl s 1 1 l1 h1) (nl s 2 1 l2 h2) (nl s 3 1 l3 h3) (nl s 4 1 l4 h4) (nl s 5 1 l5 h5) (nl s 6 1 l6 h6) (nh s 0 1 l0 h0) (nh s 1 1 l1 h1) (nh s 2 1 l2 h2) (nh s 3 1 l3 h3) (nh s 4 1 l4 h4) (nh s 5 1 l5 h5) (nh s 6 1 l6 h6) = 0
      refine ih 0 (C0 b e0) (C1 b e1) (C2 b e2) (C3 b e3) (C4 b e4) (C5 b e5) (C6 b e6) fun i hi => ⟨q,?_⟩
      --> i : ℕ;  hi : i < 2 ^ 0
      --> ⊢ tree f 0 i q (nl s 0 b l0 h0) (nl s 1 b l1 h1) (nl s 2 b l2 h2) (nl s 3 b l3 h3) (nl s 4 b l4 h4) (nl s 5 b l5 h5) (nl s 6 b l6 h6) (nh s 0 b l0 h0) (nh s 1 b l1 h1) (nh s 2 b l2 h2) (nh s 3 b l3 h3) (nh s 4 b l4 h4) (nh s 5 b l5 h5) (nh s 6 b l6 h6) = 0
      obtain rfl : i=0 := by simpa using hi
      --> ⊢ tree f 0 0 q (nl s 0 b l0 h0) (nl s 1 b l1 h1) (nl s 2 b l2 h2) (nl s 3 b l3 h3) (nl s 4 b l4 h4) (nl s 5 b l5 h5) (nl s 6 b l6 h6) (nh s 0 b l0 h0) (nh s 1 b l1 h1) (nh s 2 b l2 h2) (nh s 3 b l3 h3) (nh s 4 b l4 h4) (nh s 5 b l5 h5) (nh s 6 b l6 h6) = 0
      subst e
      --> H : ∀ i < 2 ^ 0, ∃ k, tree (f + 1) 0 i k l0 l1 l2 l3 l4 l5 l6 h0 h1 h2 h3 h4 h5 h6 = 0
      --> v : 0 = 0 → tree f 0 0 q (nl s 0 1 l0 h0) (nl s 1 1 l1 h1) (nl s 2 1 l2 h2) (nl s 3 1 l3 h3) (nl s 4 1 l4 h4) (nl s 5 1 l5 h5) (nl s 6 1 l6 h6) (nh s 0 1 l0 h0) (nh s 1 1 l1 h1) (nh s 2 1 l2 h2) (nh s 3 1 l3 h3) (nh s 4 1 l4 h4) (nh s 5 1 l5 h5) (nh s 6 1 l6 h6) = 0
      obtain rfl|rfl := Nat.le_one_iff_eq_zero_or_eq_one.1 (Nat.le_of_lt_succ a)
      --> a : 0 < 2;  e0 : s = 0 → 0 = b0;  e1 : s = 1 → 0 = b1;  e2 : s = 2 → 0 = b2;  e3 : s = 3 → 0 = b3
      --> e4 : s = 4 → 0 = b4;  e5 : s = 5 → 0 = b5;  e6 : s = 6 → 0 = b6
      --> ⊢ tree f 0 0 q (nl s 0 0 l0 h0) (nl s 1 0 l1 h1) (nl s 2 0 l2 h2) (nl s 3 0 l3 h3) (nl s 4 0 l4 h4) (nl s 5 0 l5 h5) (nl s 6 0 l6 h6) (nh s 0 0 l0 h0) (nh s 1 0 l1 h1) (nh s 2 0 l2 h2) (nh s 3 0 l3 h3) (nh s 4 0 l4 h4) (nh s 5 0 l5 h5) (nh s 6 0 l6 h6) = 0
      · simpa using u
      --> a : 1 < 2;  e0 : s = 0 → 1 = b0;  e1 : s = 1 → 1 = b1;  e2 : s = 2 → 1 = b2;  e3 : s = 3 → 1 = b3
      --> e4 : s = 4 → 1 = b4;  e5 : s = 5 → 1 = b5;  e6 : s = 6 → 1 = b6
      --> ⊢ tree f 0 0 q (nl s 0 1 l0 h0) (nl s 1 1 l1 h1) (nl s 2 1 l2 h2) (nl s 3 1 l3 h3) (nl s 4 1 l4 h4) (nl s 5 1 l5 h5) (nl s 6 1 l6 h6) (nh s 0 1 l0 h0) (nh s 1 1 l1 h1) (nh s 2 1 l2 h2) (nh s 3 1 l3 h3) (nh s 4 1 l4 h4) (nh s 5 1 l5 h5) (nh s 6 1 l6 h6) = 0
      · exact v rfl
    --> e : ¬t = 0
    · refine ih (t-1) (C0 b e0) (C1 b e1) (C2 b e2) (C3 b e3) (C4 b e4) (C5 b e5) (C6 b e6) fun i hi => ?_
      --> i : ℕ;  hi : i < 2 ^ (t - 1)
      --> ⊢ ∃ k, tree f (t - 1) i k (nl s 0 b l0 h0) (nl s 1 b l1 h1) (nl s 2 b l2 h2) (nl s 3 b l3 h3) (nl s 4 b l4 h4) (nl s 5 b l5 h5) (nl s 6 b l6 h6) (nh s 0 b l0 h0) (nh s 1 b l1 h1) (nh s 2 b l2 h2) (nh s 3 b l3 h3) (nh s 4 b l4 h4) (nh s 5 b l5 h5) (nh s 6 b l6 h6) = 0
      clear e0 e1 e2 e3 e4 e5 e6
      obtain ⟨q,u,-⟩ := K (2*i+b) (by rw [← pow_sub_one_mul e]; /-> ⊢ 2 * i + b < 2 ^ (t - 1) * 2 -/ omega)
      --> q : ℕ
      rw [if_neg e,show (2*i+b)/2=i by omega,show (2*i+b)%2=b by omega] at u
      --> u : tree f (t - 1) i q (nl s 0 b l0 h0) (nl s 1 b l1 h1) (nl s 2 b l2 h2) (nl s 3 b l3 h3) (nl s 4 b l4 h4) (nl s 5 b l5 h5) (nl s 6 b l6 h6) (nh s 0 b l0 h0) (nh s 1 b l1 h1) (nh s 2 b l2 h2) (nh s 3 b l3 h3) (nh s 4 b l4 h4) (nh s 5 b l5 h5) (nh s 6 b l6 h6) = 0
      exact ⟨q,u⟩
lemma gy (o : y0≤y1) (p0 : 0≤y0) (p1 : 0≤y1) (p2 : 0≤y2) (p3 : 0≤y3) (p4 : 0≤y4) (p5 : 0≤y5) (p6 : 0≤y6) (z : y4=0 ∨ y5=0 ∨ y6=0) : GY y0 y1 y2 y3 y4 y5 y6 := by
  by_contra N
  --> N : ¬GY y0 y1 y2 y3 y4 y5 y6  ⊢ False
  have H := F.out.2.2.2.2.2.1
  --> H : ∀ i < 262144, tree 120 18 i 0 0 0 0 0 0 0 0 0 0 0 0 1 0 0 + tree 120 18 i 0 0 0 0 0 0 0 0 0 0 0 0 0 1 0 + tree 120 18 i 0 0 0 0 0 0 0 0 0 0 0 0 0 0 1 = 0
  have u {y : ℝ} (p : 0≤y) : Box 0 0 y := by simpa [Box,nn] using p
  have v {y : ℝ} (p : y=0) : Box 0 1 y := by simp [Box,nn,p,S1]
  rcases z with z|z|z
  --> z : y4 = 0
  · exact tree_ok o N 120 18 (u p0) (u p1) (u p2) (u p3) (v z) (u p5) (u p6) fun i hi => ⟨0,z1 (z1 (H i hi))⟩
  --> z : y5 = 0
  · exact tree_ok o N 120 18 (u p0) (u p1) (u p2) (u p3) (u p4) (v z) (u p6) fun i hi => ⟨0,z2 (z1 (H i hi))⟩
  --> z : y6 = 0
  · exact tree_ok o N 120 18 (u p0) (u p1) (u p2) (u p3) (u p4) (u p5) (v z) fun i hi => ⟨0,(z2 (H i hi))⟩
lemma gr0 (p0 : 0<r0) (p1 : 0<r1) (p2 : 0<r2) (p3 : 0<r3) (p4 : 0<r4) (p5 : 0<r5) (t0 : Tr r0 r1 r3) (t1 : Tr r0 r2 r4) (t2 : Tr r1 r2 r5) (t3 : Tr r3 r4 r5) (o : r0+r4≤r1+r5) : GR r0 r1 r2 r3 r4 r5 := by
  obtain ⟨m,m1,m2,m3,m4⟩ : ∃ m, r0+r5 ≤ m ∧ r1+r4 ≤ m ∧ r2+r3 ≤ m ∧ (m=r0+r5 ∨ m=r1+r4 ∨ m=r2+r3) := ⟨max (r0+r5) (max (r1+r4) (r2+r3)),by grind⟩
  obtain ⟨y0,y1,y2,y3,y4,y5,y6,G,e0,e1,e2,e3,e4,e5⟩ : ∃ y0 y1 y2 y3 y4 y5 y6, GY y0 y1 y2 y3 y4 y5 y6 ∧ r0=y0+y3+y5+y6 ∧ r1=y1+y3+y4+y6 ∧ r2=y2+y3+y4+y5 ∧ r3=y0+y1+y4+y5 ∧ r4=y0+y2+y4+y6 ∧ r5=y1+y2+y5+y6 := by
    obtain ⟨_,_,_⟩ := t0
    --> left✝¹ : r0 ≤ r1 + r3;  left✝ : r1 ≤ r0 + r3;  right✝ : r3 ≤ r0 + r1
    obtain ⟨_,_,_⟩ := t1
    --> left✝¹ : r0 ≤ r2 + r4;  left✝ : r2 ≤ r0 + r4;  right✝ : r4 ≤ r0 + r2
    obtain ⟨_,_,_⟩ := t2
    --> left✝¹ : r1 ≤ r2 + r5;  left✝ : r2 ≤ r1 + r5;  right✝ : r5 ≤ r1 + r2
    obtain ⟨_,_,_⟩ := t3
    --> left✝¹ : r3 ≤ r4 + r5;  left✝ : r4 ≤ r3 + r5;  right✝ : r5 ≤ r3 + r4
    refine ⟨(r0+r3+r4-m)/2,(r1+r3+r5-m)/2,(r2+r4+r5-m)/2,(r0+r1+r2-m)/2,(m-(r0+r5))/2,(m-(r1+r4))/2,(m-(r2+r3))/2,gy ?_ ?_ ?_ ?_ ?_ ?_ ?_ ?_ (by simpa [sub_eq_zero] using m4),?_,?_,?_,?_,?_,?_⟩ <;> rcases m4 with e|e|e <;> linarith
  subst e0 e1 e2 e3 e4 e5
  --> p0 : 0 < y0 + y3 + y5 + y6;  p1 : 0 < y1 + y3 + y4 + y6;  p2 : 0 < y2 + y3 + y4 + y5
  --> p3 : 0 < y0 + y1 + y4 + y5;  t0 : Tr (y0 + y3 + y5 + y6) (y1 + y3 + y4 + y6) (y0 + y1 + y4 + y5)
  --> m3 : y2 + y3 + y4 + y5 + (y0 + y1 + y4 + y5) ≤ m;  p4 : 0 < y0 + y2 + y4 + y6
  --> m2 : y1 + y3 + y4 + y6 + (y0 + y2 + y4 + y6) ≤ m
  --> t1 : Tr (y0 + y3 + y5 + y6) (y2 + y3 + y4 + y5) (y0 + y2 + y4 + y6);  p5 : 0 < y1 + y2 + y5 + y6
  --> m1 : y0 + y3 + y5 + y6 + (y1 + y2 + y5 + y6) ≤ m
  --> t2 : Tr (y1 + y3 + y4 + y6) (y2 + y3 + y4 + y5) (y1 + y2 + y5 + y6)
  --> o : y0 + y3 + y5 + y6 + (y0 + y2 + y4 + y6) ≤ y1 + y3 + y4 + y6 + (y1 + y2 + y5 + y6)
  --> t3 : Tr (y0 + y1 + y4 + y5) (y0 + y2 + y4 + y6) (y1 + y2 + y5 + y6)
  --> m4 : m = y0 + y3 + y5 + y6 + (y1 + y2 + y5 + y6) ∨ m = y1 + y3 + y4 + y6 + (y0 + y2 + y4 + y6) ∨ m = y2 + y3 + y4 + y5 + (y0 + y1 + y4 + y5)
  --> ⊢ GR (y0 + y3 + y5 + y6) (y1 + y3 + y4 + y6) (y2 + y3 + y4 + y5) (y0 + y1 + y4 + y5) (y0 + y2 + y4 + y6) (y1 + y2 + y5 + y6)
  refine gd_cg (G p0 p1 p2 p3 p4 p5) fun j => ?_
  --> j : ℕ  ⊢ (long)
  refine ek_cg (cs_eq p0 p1 ?_ ?_ ?_) (cs_eq p1 p3 ?_ ?_ ?_) (cs_eq p3 p0 ?_ ?_ ?_) (cs_eq p0 p2 ?_ ?_ ?_) (cs_eq p2 p4 ?_ ?_ ?_) (cs_eq p4 p0 ?_ ?_ ?_) (cs_eq p1 p2 ?_ ?_ ?_) (cs_eq p2 p5 ?_ ?_ ?_) (cs_eq p5 p1 ?_ ?_ ?_) (cs_eq p3 p4 ?_ ?_ ?_) (cs_eq p4 p5 ?_ ?_ ?_) (cs_eq p5 p3 ?_ ?_ ?_) <;> ring
lemma gr (p0 : 0<r0) (p1 : 0<r1) (p2 : 0<r2) (p3 : 0<r3) (p4 : 0<r4) (p5 : 0<r5) (t0 : Tr r0 r1 r3) (t1 : Tr r0 r2 r4) (t2 : Tr r1 r2 r5) (t3 : Tr r3 r4 r5) : GR r0 r1 r2 r3 r4 r5 := by
  rcases le_total (r0+r4) (r1+r5) with o|o
  --> o : r0 + r4 ≤ r1 + r5
  · exact gr0 p0 p1 p2 p3 p4 p5 t0 t1 t2 t3 o
  --> o : r1 + r5 ≤ r0 + r4
  · exact gr_sw (gr0 p1 p0 p2 p3 p5 p4 (by unfold Tr at *; grind) t2 t1 (by unfold Tr at *; grind) o)
end Fx
end

noncomputable section
open MeasureTheory Filter Topology Real
open scoped RealInnerProductSpace ContDiff
namespace Br
open Numerics (PC MP ix nT KK QQ EP rhoN km0 km1 km2 km3)
lemma barta {φ W g : X → ℝ} {p q : I12 → X → ℝ} (s : ContDiff ℝ ∞ φ) (z : ∀ x, 0<φ x) (d1 : ∀ i x, LD (dv i) φ x (p i x)) (d2 : ∀ i x, LD (dv i) (p i) x (q i x)) (e : ∀ x, W x = -(∑ i, km i.1*q i x)/φ x) (h : CC g) : Continuous W ∧ ∫ x, W x*g x^2 ≤ ∫ x, TT g g x := by
  have sp (i) : ContDiff ℝ ∞ (p i) := by rw [← funext fun x => (d1 i x).eq s]; /-> ⊢ ContDiff ℝ ∞ (dd (dv i) φ) -/ exact dd_sm s _
  have sq' (i) : Continuous (q i) := by rw [← funext fun x => (d2 i x).eq (sp i)]; /-> ⊢ Continuous (dd (dv i) (p i)) -/ exact (dd_sm (sp i) _).continuous
  have c : Continuous W := by rw [funext e]; /-> ⊢ Continuous fun x => (-∑ i, km i.1 * q i x) / φ x -/ exact Continuous.div (by fun_prop) s.continuous fun x => (z x).ne'
  have C (i) : CC fun x => p i x*(φ x)⁻¹*g x^2 := h.q.m ((sp i).mul (s.inv fun x => (z x).ne'))
  have I := HI.sum Finset.univ fun i _ => ((C i).z (dv i)).mul (km i.1)
  --> I : HI volume (fun x => ∑ i, km i.1 * dd (dv i) (fun x => p i x * (φ x)⁻¹ * g x ^ 2) x) (∑ i, km i.1 * 0)
  have J := I.add ⟨h.q.i c,rfl⟩
  --> J : HI volume (fun x => ∑ i, km i.1 * dd (dv i) (fun x => p i x * (φ x)⁻¹ * g x ^ 2) x + W x * g x ^ 2) (∑ i, km i.1 * 0 + ∫ (x : X), W x * g x ^ 2)
  refine ⟨c,le_of_eq_of_le (by rw [J.2]; simp) (integral_mono J.1 h.t fun x => ?_)⟩
  --> x : X  ⊢ ∑ i, km i.1 * dd (dv i) (fun x => p i x * (φ x)⁻¹ * g x ^ 2) x + W x * g x ^ 2 ≤ TT g g x
  simp only [e,TT,← Finset.sum_neg_distrib,Finset.sum_div,Finset.sum_mul,← Finset.sum_add_distrib]
  --> ⊢ ∑ x_1, (km x_1.1 * dd (dv x_1) (fun x => p x_1 x * (φ x)⁻¹ * g x ^ 2) x + -(km x_1.1 * q x_1 x) / φ x * g x ^ 2) ≤ ∑ i, km i.1 * (dd (dv i) g x * dd (dv i) g x)
  refine Finset.sum_le_sum fun i _ => ?_
  --> i : I12;  x✝ : i ∈ Finset.univ
  --> ⊢ km i.1 * dd (dv i) (fun x => p i x * (φ x)⁻¹ * g x ^ 2) x + -(km i.1 * q i x) / φ x * g x ^ 2 ≤ …
  rw [(((d2 i x).mul ((d1 i x).cp (hasDerivAt_inv (z x).ne'))).mul ((LD.of h.s).cp (hasDerivAt_pow 2 _))).eq (C i).s]
  --> ⊢ km i.1 * ((q i x * (φ x)⁻¹ + p i x * (-(φ x ^ 2)⁻¹ * p i x)) * g x ^ 2 + p i x * (φ x)⁻¹ * (↑2 * g x ^ (2 - 1) * dd (dv i) g x)) + -(km i.1 * q i x) / φ x * g x ^ 2 ≤ …
  have := mul_nonneg (km_pos i.1).le (sq_nonneg (dd (dv i) g x-p i x*g x/φ x))
  --> this : 0 ≤ km i.1 * (dd (dv i) g x - p i x * g x / φ x) ^ 2
  push_cast; /-> ⊢ km i.1 * (… + p i x * (φ x)⁻¹ * (2 * g x ^ 1 * dd (dv i) g x)) + -(km i.1 * q i x) / φ x * g x ^ 2 ≤ … -/ linear_combination this
def P (n m : ℕ) (v : ℝ) : ℝ := ∑ d ∈ Finset.range 15, PC n m d*v^d
def P' (n : ℕ) (v : ℝ) : ℝ := (∑ d ∈ Finset.range 15, PC n 2 d*(d*v^(d-1)))*(-v^2/10)
def vr (r : ℝ) : ℝ := 10/(r+10)
lemma Pd (n m) {r : ℝ} (h : 0<r) : HasDerivAt (fun r => P n m (vr r)) ((∑ d ∈ Finset.range 15, PC n m d*(d*vr r^(d-1)))*(-vr r^2/10)) r :=
  HasDerivAt.comp (h₂ := P n m) r (HasDerivAt.fun_sum fun d _ => (hasDerivAt_pow d _).const_mul _) (((hasDerivAt_const r (10:ℝ)).div ((hasDerivAt_id' r).add_const 10) (by positivity)).congr_deriv (by unfold vr; field_simp; /-> ⊢ 0 * (r + 10) - 10 = -10 -/ ring))
lemma P0 (n) {r : ℝ} (h : 0<r) : HasDerivAt (fun r => P n 0 (vr r)) (P n 2 (vr r)) r := (Pd n 0 h).congr_deriv (by
  --> ⊢ (∑ d ∈ Finset.range 15, PC n 0 d * (↑d * vr r ^ (d - 1))) * (-vr r ^ 2 / 10) = P n 2 (vr r)
  simp [P,Finset.sum_range_succ,PC,Numerics.pc0,Numerics.pc1]; /-> ⊢ (-(5 * MP n 0 * (2 * vr r)) + -(10 * MP n 1) / 3 * (3 * vr r ^ 2) + -(5 * MP n 2) / 2 * (4 * vr r ^ 3) + -(2 * MP n 3 * (5 * vr r ^ 4)) + -(5 * MP n 4) / 3 * (6 * vr r ^ 5)) * (-vr r ^ 2 / 10) = MP n 0 * vr r ^ 3 + MP n 1 * vr r ^ 4 + MP n 2 * vr r ^ 5 + MP n 3 * vr r ^ 6 + MP n 4 * vr r ^ 7 -/ ring)
lemma P4 (n) {r : ℝ} (h : 0<r) : P n 4 (vr r) = KK (n%6)*((P' n (vr r)-P n 2 (vr r)^2)/2+(P n 2 (vr r)-(MP n 0+MP n 1+MP n 2+MP n 3+MP n 4))*r⁻¹) := by
  have a : 1-vr r ≠ 0 := (sub_pos.2 ((div_lt_one (by positivity)).2 (by linarith))).ne'
  rw [show r⁻¹ = vr r/10/(1-vr r) by rw [eq_div_iff a]; unfold vr; field_simp; /-> ⊢ r + 10 - 10 = r -/ ring]
  --> ⊢ P n 4 (vr r) = KK (n % 6) * (… + … * (vr r / 10 / (1 - vr r)))
  simp [P,P',Finset.sum_range_succ,PC,Numerics.pc2,Numerics.pc1]; field_simp; ring
abbrev V6 := Fin 6 → ℝ
def G (a b : Fin 6) : ℝ := ∑ p, km p*(∑ i, WW a i*BB p i)*(∑ i, WW b i*BB p i)
def ex (k : ℕ) (v : V6) : ℝ := exp (-∑ a : Fin 6, P (ix k a) 0 (v a))
def LL (k : ℕ) (v : V6) (c : Fin 6 → V6) (u : V6) (m : ℝ) : ℝ := ∑ a : Fin 6, (G a a*(m*P' (ix k a) (v a)*c a a+P (ix k a) 2 (v a)*(3-c a a)*u a)-m*∑ b : Fin 6, P (ix k a) 2 (v a)*P (ix k b) 2 (v b)*(G a b*c a b))
def ph (v : V6) : ℝ := ∑ k ∈ Finset.range (2*nT), ex k v
def Wf (q : V6 × (Fin 6 → V6) × V6 × ℝ) : ℝ := (∑ k ∈ Finset.range (2*nT), ex k q.1*LL k q.1 q.2.1 q.2.2.1 q.2.2.2)/ph q.1
def re (e : ℝ) (a : Fin 6) (x : X) : ℝ := √(⟪pr (WW a) x,pr (WW a) x⟫+e)
def We (e : ℝ) (x : X) : ℝ := Wf (fun a => vr (re e a x),fun a b => ⟪pr (WW a) x,pr (WW b) x⟫/(re e a x*re e b x),fun a => (re e a x)⁻¹,1)
lemma re0 (a x) : re 0 a x = ‖pr (WW a) x‖ := by simp [re]
lemma rep {e} (h : 0<e) (a x) : 0<re e a x := sqrt_pos.2 (add_pos_of_nonneg_of_pos real_inner_self_nonneg h)
lemma prd (a i) : pr (WW a) (dv i) = (∑ j, WW a j*BB i.1 j) • EuclideanSpace.single i.2 1 := by
  ext j; unfold dv; crd; /-> j : Fin 3  ⊢ WW a 0 * (BB i.1 0 * (EuclideanSpace.single i.2 1).ofLp j) + WW a 1 * (BB i.1 1 * (EuclideanSpace.single i.2 1).ofLp j) + WW a 2 * (BB i.1 2 * (EuclideanSpace.single i.2 1).ofLp j) = (WW a 0 * BB i.1 0 + WW a 1 * BB i.1 1 + WW a 2 * BB i.1 2) * (EuclideanSpace.single i.2 1).ofLp j -/ ring
lemma G1 (a b) (x y : R3) (r s : ℝ) : G a b*(⟪x,y⟫/(r*s)) = ∑ i : I12, km i.1*(⟪x,pr (WW a) (dv i)⟫*r⁻¹)*(⟪y,pr (WW b) (dv i)⟫*s⁻¹) := by
  rw [G,Finset.sum_mul,Fintype.sum_prod_type]; refine Finset.sum_congr rfl fun p _ => ?_
  --> p : Fin 4;  x✝ : p ∈ Finset.univ
  --> ⊢ ((km p * ∑ i, WW a i * BB p i) * ∑ i, WW b i * BB p i) * (⟪x, y⟫ / (r * s)) = ∑ y_1, km (p, y_1).1 * (⟪x, (pr (WW a)) (dv (p, y_1))⟫ * r⁻¹) * (⟪y, (pr (WW b)) (dv (p, y_1))⟫ * s⁻¹)
  simp [prd,inR,Fin.sum_univ_three]; ring
lemma G2 (a) : G a a*3 = ∑ i : I12, km i.1*⟪pr (WW a) (dv i),pr (WW a) (dv i)⟫ := by
  rw [G,Finset.sum_mul,Fintype.sum_prod_type]; refine Finset.sum_congr rfl fun p _ => ?_
  --> p : Fin 4;  x✝ : p ∈ Finset.univ
  --> ⊢ ((km p * ∑ i, WW a i * BB p i) * ∑ i, WW a i * BB p i) * 3 = ∑ y, km (p, y).1 * ⟪(pr (WW a)) (dv (p, y)), (pr (WW a)) (dv (p, y))⟫
  simp only [inR]; simp [prd,Fin.sum_univ_three]; /-> ⊢ km p * (WW a 0 * BB p 0 + WW a 1 * BB p 1 + WW a 2 * BB p 2) * (WW a 0 * BB p 0 + WW a 1 * BB p 1 + WW a 2 * BB p 2) * 3 = 3 * (km p * ((WW a 0 * BB p 0 + WW a 1 * BB p 1 + WW a 2 * BB p 2) * (WW a 0 * BB p 0 + WW a 1 * BB p 1 + WW a 2 * BB p 2))) -/ ring
variable [F : Fx.FA]
lemma php (v) : 0<ph v := Finset.sum_pos (fun _ _ => exp_pos _) ⟨_,Finset.mem_range.2 Fx.nT_lt⟩
lemma Wc : Continuous Wf := Continuous.div (by unfold ex LL P P'; fun_prop) (by unfold ph ex P; fun_prop) fun _ => (php _).ne'
lemma step {e g} (e0 : 0<e) (h : CC g) : Continuous (We e) ∧ ∫ x, We e x*g x^2 ≤ ∫ x, TT g g x := by
  have rp := rep e0
  --> rp : ∀ (a : Fin 6) (x : X), 0 < re e a x
  have nz (y : R3) : ⟪y,y⟫+e ≠ 0 := (add_pos_of_nonneg_of_pos real_inner_self_nonneg e0).ne'
  have sv (a) : ContDiff ℝ ∞ fun x => vr (re e a x) := contDiff_const.div (((((pr _).contDiff.inner ℝ (pr _).contDiff).add contDiff_const).sqrt fun x => nz _).add contDiff_const) fun x => by have := rp a x; /-> a : Fin 6;  x : X;  this : 0 < re e a x  ⊢ re e a x + 10 ≠ 0 -/ positivity
  let n a i x := ⟪pr (WW a) x,pr (WW a) (dv i)⟫*(re e a x)⁻¹
  have dr (a i x) : LD (dv i) (re e a) x (n a i x) := ((LD.inn (pr (WW a)) (pr (WW a))).cp (((hasDerivAt_id' _).add_const e).sqrt (nz _))).cg (by simp only [n,re,real_inner_comm (pr (WW a) x) (pr (WW a) (dv i))]; /-> a : Fin 6;  i : I12;  x : X  ⊢ 1 / (2 * √(⟪(pr (WW a)) x, (pr (WW a)) x⟫ + e)) * (⟪(pr (WW a)) x, (pr (WW a)) (dv i)⟫ + ⟪(pr (WW a)) x, (pr (WW a)) (dv i)⟫) = ⟪(pr (WW a)) x, (pr (WW a)) (dv i)⟫ * (√(⟪(pr (WW a)) x, (pr (WW a)) x⟫ + e))⁻¹ -/ ring)
  have dn (a i x) : LD (dv i) (n a i) x ((⟪pr (WW a) (dv i),pr (WW a) (dv i)⟫-n a i x^2)*(re e a x)⁻¹) := ((LD.in1 _ _).mul ((dr a i x).cp (hasDerivAt_inv (rp a x).ne'))).cg (by simp only [n]; /-> a : Fin 6;  i : I12;  x : X  ⊢ ⟪(pr (WW a)) (dv i), (pr (WW a)) (dv i)⟫ * (re e a x)⁻¹ + ⟪(pr (WW a)) x, (pr (WW a)) (dv i)⟫ * (-(re e a x ^ 2)⁻¹ * (⟪(pr (WW a)) x, (pr (WW a)) (dv i)⟫ * (re e a x)⁻¹)) = (⟪(pr (WW a)) (dv i), (pr (WW a)) (dv i)⟫ - (⟪(pr (WW a)) x, (pr (WW a)) (dv i)⟫ * (re e a x)⁻¹) ^ 2) * (re e a x)⁻¹ -/ ring)
  have de (k i x) := (LD.sum Finset.univ fun a : Fin 6 => (dr a i x).cp (P0 (ix k a) (rp a x))).cp (hasDerivAt_neg' _).exp
  --> de : ∀ (k : ℕ) (i : I12) (x : X), LD (dv i) (fun x => rexp (-∑ i, P (ix k ↑i) 0 (vr (re e i x)))) x (rexp (-∑ i, P (ix k ↑i) 0 (vr (re e i x))) * -1 * ∑ i_1, P (ix k ↑i_1) 2 (vr (re e i_1 x)) * n i_1 i x)
  have ds (k i x) := LD.sum Finset.univ fun a : Fin 6 => ((dr a i x).cp (b := P' (ix k a) (vr (re e a x))) (Pd (ix k a) 2 (rp a x))).mul (dn a i x)
  --> ds : ∀ (k : ℕ) (i : I12) (x : X), LD (dv i) (fun x => ∑ i_1, P (ix k ↑i_1) 2 (vr (re e i_1 x)) * n i_1 i x) x (∑ i_1, (P' (ix k ↑i_1) (vr (re e i_1 x)) * n i_1 i x * n i_1 i x + P (ix k ↑i_1) 2 (vr (re e i_1 x)) * ((⟪(pr (WW i_1)) (dv i), (pr (WW i_1)) (dv i)⟫ - n i_1 i x ^ 2) * (re e i_1 x)⁻¹)))
  refine barta (φ := fun x => ph fun a => vr (re e a x)) (ContDiff.comp (g := ph) (by unfold ph ex P; fun_prop) (contDiff_pi.2 sv)) (fun _ => php _) (fun i x => LD.sum (Finset.range (2*nT)) fun k => de k i x) (fun i x => LD.sum (Finset.range (2*nT)) fun k => ((de k i x).cp (hasDerivAt_mul_const (-1))).mul (ds k i x)) (fun x => ?_) h
  --> x : X  ⊢ (long)
  refine congrArg (·/_) ?_
  simp only [Finset.mul_sum (Finset.range _)]
  rw [Finset.sum_comm,← Finset.sum_neg_distrib]; refine Finset.sum_congr rfl fun k _ => ?_
  --> k : ℕ;  x✝ : k ∈ Finset.range (2 * nT)  ⊢ (long)
  let f (a : Fin 6) := P (ix k a) 2 (vr (re e a x))
  let f' (a : Fin 6) := P' (ix k a) (vr (re e a x))
  trans ex k (fun a => vr (re e a x))*∑ a, ∑ i : I12, ((f' a-f a*(re e a x)⁻¹)*(km i.1*n a i x*n a i x)+f a*(re e a x)⁻¹*(km i.1*⟪pr (WW a) (dv i),pr (WW a) (dv i)⟫)-∑ b, f a*f b*(km i.1*n a i x*n b i x))
  --> ⊢ (ex k fun a => vr (re e a x)) * LL k (fun a => vr (re e a x)) (fun a b => ⟪(pr (WW a)) x, (pr (WW b)) x⟫ / (re e a x * re e b x)) (fun a => (re e a x)⁻¹) 1 = (ex k fun a => vr (re e a x)) * ∑ a, ∑ i, ((f' a - f a * (re e a x)⁻¹) * (km i.1 * n a i x * n a i x) + f a * (re e a x)⁻¹ * (km i.1 * ⟪(pr (WW a)) (dv i), (pr (WW a)) (dv i)⟫) - ∑ b, f a * f b * (km i.1 * n a i x * n b i x))
  · refine congrArg _ (Finset.sum_congr rfl fun a _ => ?_)
    --> a : Fin 6;  x✝ : a ∈ Finset.univ
    --> ⊢ G a a * (1 * P' (ix k ↑a) ((fun a => vr (re e a x)) a) * … a a + P (ix k ↑a) 2 ((fun a => vr (re e a x)) a) * (3 - (fun a b => ⟪(pr (WW a)) x, (pr (WW b)) x⟫ / (re e a x * re e b x)) a a) * (fun a => (re e a x)⁻¹) a) - 1 * ∑ b, P (ix k ↑a) 2 ((fun a => vr (re e a x)) a) * P (ix k ↑b) 2 ((fun a => vr (re e a x)) b) * (G a b * (fun a b => ⟪(pr (WW a)) x, (pr (WW b)) x⟫ / (re e a x * re e b x)) a b) = …
    rw [Finset.sum_sub_distrib,Finset.sum_add_distrib,Finset.sum_comm]
    --> ⊢ … = ∑ x_1, (f' a - f a * (re e a x)⁻¹) * (km x_1.1 * n a x_1 x * n a x_1 x) + ∑ x_1, f a * (re e a x)⁻¹ * (km x_1.1 * ⟪(pr (WW a)) (dv x_1), (pr (WW a)) (dv x_1)⟫) - ∑ y, ∑ x_1, f a * f y * (km x_1.1 * n a x_1 x * n y x_1 x)
    simp only [← Finset.mul_sum,n,← G1,← G2,f,f']; ring
  · rw [Finset.sum_comm,Finset.mul_sum,← Finset.sum_neg_distrib]; refine Finset.sum_congr rfl fun i _ => ?_
    --> i : I12;  x✝ : i ∈ Finset.univ  ⊢ (long)
    simp only [ex,Fin.sum_univ_six,f,f']; ring
lemma Wb : ∃ C, ∀ e>0, ∀ x, (∀ a, 0<‖pr (WW a) x‖) → ‖We e x‖ ≤ C*(1+∑ a, ‖pr (WW a) x‖⁻¹) := by
  obtain ⟨C,h⟩ := (isCompact_closedBall 0 1).exists_bound_of_continuousOn Wc.continuousOn
  --> C : ℝ;  h : ∀ x ∈ Metric.closedBall 0 1, ‖Wf x‖ ≤ C
  refine ⟨C,fun e e0 x p => ?_⟩
  --> e : ℝ;  e0 : e > 0;  x : X;  p : ∀ (a : Fin 6), 0 < ‖(pr (WW a)) x‖
  have rp (a) := rep e0 a x
  --> rp : ∀ (a : Fin 6), 0 < re e a x
  have l (a) : ‖pr (WW a) x‖ ≤ re e a x := by rw [← re0]; unfold re; /-> ⊢ √(⟪(pr (WW a)) x, (pr (WW a)) x⟫ + 0) ≤ √(⟪(pr (WW a)) x, (pr (WW a)) x⟫ + e) -/ gcongr
  have u (a) : (re e a x)⁻¹ ≤ 1+∑ a, ‖pr (WW a) x‖⁻¹ := le_add_of_nonneg_of_le zero_le_one ((inv_anti₀ (p a) (l a)).trans (Finset.single_le_sum (f := fun a => ‖pr (WW a) x‖⁻¹) (fun _ _ => by positivity) (Finset.mem_univ a)))
  have m : 1 ≤ 1+∑ a, ‖pr (WW a) x‖⁻¹ := le_add_of_nonneg_right (by positivity)
  generalize 1+∑ a, ‖pr (WW a) x‖⁻¹ = M at *
  --> M : ℝ;  u : ∀ (a : Fin 6), (re e a x)⁻¹ ≤ M;  m : 1 ≤ M  ⊢ ‖We e x‖ ≤ C * M
  have m0 : 0 < M := by linarith
  have H (v c u) : Wf (v,c,u,1)/M = Wf (v,c,fun a => u a/M,1/M) := by
    unfold Wf; rw [div_right_comm,Finset.sum_div]; refine congrArg (·/_) (Finset.sum_congr rfl fun k _ => ?_)
    --> k : ℕ;  x✝ : k ∈ Finset.range (2 * nT)
    --> ⊢ ex k (v, c, u, 1).1 * LL k (v, c, u, 1).1 (v, c, u, 1).2.1 (v, c, u, 1).2.2.1 (v, c, u, 1).2.2.2 / M = ex k (v, c, fun a => u a / M, 1 / M).1 * LL k (v, c, fun a => u a / M, 1 / M).1 (v, c, fun a => u a / M, 1 / M).2.1 (v, c, fun a => u a / M, 1 / M).2.2.1 (v, c, fun a => u a / M, 1 / M).2.2.2
    rw [mul_div_assoc,LL,Finset.sum_div]; refine congrArg _ (Finset.sum_congr rfl fun a _ => ?_); dsimp only; /-> a : Fin 6;  x✝ : a ∈ Finset.univ  ⊢ (G a a * (1 * P' (ix k ↑a) (v a) * c a a + P (ix k ↑a) 2 (v a) * (3 - c a a) * u a) - 1 * ∑ b, P (ix k ↑a) 2 (v a) * P (ix k ↑b) 2 (v b) * (G a b * c a b)) / M = G a a * (1 / M * P' (ix k ↑a) (v a) * c a a + P (ix k ↑a) 2 (v a) * (3 - c a a) * (u a / M)) - 1 / M * ∑ b, P (ix k ↑a) 2 (v a) * P (ix k ↑b) 2 (v b) * (G a b * c a b) -/ ring
  have D {a b : ℝ} (p : 0<b) (q : |a|≤b) : ‖a/b‖ ≤ 1 := by rwa [norm_div,norm_of_nonneg p.le,div_le_one p]
  rw [← div_le_iff₀ m0,← norm_of_nonneg m0.le,← norm_div,We,H]
  --> ⊢ ‖Wf (fun a => vr (re e a x), fun a b => ⟪(pr (WW a)) x, (pr (WW b)) x⟫ / (re e a x * re e b x), fun a => (re e a x)⁻¹ / M, 1 / M)‖ ≤ C
  apply h
  --> ⊢ … ∈ Metric.closedBall 0 1
  simp only [mem_closedBall_zero_iff,norm_prod_le_iff,pi_norm_le_iff_of_nonneg zero_le_one]
  --> ⊢ (∀ (i : Fin 6), ‖vr (re e i x)‖ ≤ 1) ∧ (∀ (i i_1 : Fin 6), ‖⟪(pr (WW i)) x, (pr (WW i_1)) x⟫ / (re e i x * re e i_1 x)‖ ≤ 1) ∧ (∀ (i : Fin 6), ‖(re e i x)⁻¹ / M‖ ≤ 1) ∧ ‖1 / M‖ ≤ 1
  exact ⟨fun a => D (by linarith [rp a]) (by simpa using (rp a).le),fun a b => D (mul_pos (rp a) (rp b)) ((abs_real_inner_le_norm _ _).trans (mul_le_mul (l a) (l b) (p b).le (rp a).le)),fun a => D m0 (by rw [abs_of_pos (inv_pos.2 (rp a))]; exact u a),D m0 (by simpa)⟩
lemma ae0 : ∀ᵐ x : X, ∀ a, 0<‖pr (WW a) x‖ := by
  refine ae_all_iff.2 fun a => ?_
  --> a : Fin 6  ⊢ ∀ᵐ (a_1 : X), 0 < ‖(pr (WW a)) a_1‖
  have := Measure.addHaar_submodule volume (LinearMap.ker (pr (WW a)).toLinearMap) (fun h => WW0 a (funext fun i => by
    --> h : (↑(pr (WW a))).ker = ⊤;  i : Fin 3  ⊢ WW a i = 0 i
    have := congrArg (· 0) (LinearMap.congr_fun (LinearMap.ker_eq_top.1 h) (EuclideanSpace.single (i,0) 1))
    --> this : (↑(pr (WW a)) (EuclideanSpace.single (i, 0) 1)).ofLp 0 = (0 (EuclideanSpace.single (i, 0) 1)).ofLp 0
    simpa [pr_ap] using this))
  --> this : volume ↑(↑(pr (WW a))).ker = 0
  filter_upwards [measure_eq_zero_iff_ae_notMem.1 this] with x h
  --> x : X;  h : x ∉ ↑(↑(pr (WW a))).ker  ⊢ 0 < ‖(pr (WW a)) x‖
  simpa using h
lemma lower {E} (H : ∀ x, (∀ a, 0<‖pr (WW a) x‖) → E-VV x ≤ We 0 x) (g) (h : CC g) : 0 ≤ ∫ x, QI E g x := by
  obtain ⟨C,hC⟩ := Wb
  --> C : ℝ
  --> hC : ∀ e > 0, ∀ (x : X), (∀ (a : Fin 6), 0 < ‖(pr (WW a)) x‖) → ‖We e x‖ ≤ C * (1 + ∑ a, ‖(pr (WW a)) x‖⁻¹)
  have i : Integrable fun x => (E-VV x)*g x^2 := by simp only [sub_mul]; /-> ⊢ Integrable (fun x => E * g x ^ 2 - VV x * g x ^ 2) volume -/ exact (h.q.j.const_mul E).sub h.q.v
  have j : Integrable fun x => C*(1+∑ a, ‖pr (WW a) x‖⁻¹)*g x^2 := by
    simp only [mul_assoc,add_mul,Finset.sum_mul,one_mul]; /-> ⊢ Integrable (fun x => C * (g x ^ 2 + ∑ i, ‖(pr (WW i)) x‖⁻¹ * g x ^ 2)) volume -/ exact (h.q.j.add (integrable_finset_sum _ fun a _ => h.q.r a)).const_mul C
  have k {e} (e0 : 0<e) := h.q.i (step e0 h).1
  --> k : ∀ {e : ℝ}, 0 < e → Integrable (fun x => We e x * g x ^ 2) volume
  have T : Tendsto (fun e => ∫ x, min (We e x*g x^2) ((E-VV x)*g x^2)) (𝓝[>] 0) (𝓝 (∫ x, (E-VV x)*g x^2)) := by
    refine tendsto_integral_filter_of_dominated_convergence _ (eventually_nhdsWithin_of_forall fun e e0 => ((k e0).inf i).1) (eventually_nhdsWithin_of_forall fun e e0 => ae0.mono fun x p => ?_) (j.sup i.abs) (ae0.mono fun x p => ?_)
    --> e : ℝ;  e0 : e ∈ Set.Ioi 0;  x : X;  p : ∀ (a : Fin 6), 0 < ‖(pr (WW a)) x‖
    --> ⊢ ‖…‖ ≤ ((fun x => C * (1 + ∑ a, ‖(pr (WW a)) x‖⁻¹) * g x ^ 2) ⊔ fun a => |(E - VV a) * g a ^ 2|) x
    · refine abs_min_le_max_abs_abs.trans (max_le_max ?_ le_rfl)
      --> ⊢ |We e x * g x ^ 2| ≤ (fun x => C * (1 + ∑ a, ‖(pr (WW a)) x‖⁻¹) * g x ^ 2) x
      rw [abs_mul,abs_sq]; /-> ⊢ |We e x| * g x ^ 2 ≤ (fun x => C * (1 + ∑ a, ‖(pr (WW a)) x‖⁻¹) * g x ^ 2) x -/ exact mul_le_mul_of_nonneg_right (hC e e0 x p) (sq_nonneg _)
    --> x : X;  p : ∀ (a : Fin 6), 0 < ‖(pr (WW a)) x‖
    --> ⊢ Tendsto (fun n => min (We n x * g x ^ 2) ((E - VV x) * g x ^ 2)) (𝓝[>] 0) (𝓝 ((E - VV x) * g x ^ 2))
    · have r (a) : ContinuousAt (fun e => re e a x) 0 := by unfold re; /-> ⊢ ContinuousAt (fun e => √(⟪(pr (WW a)) x, (pr (WW a)) x⟫ + e)) 0 -/ fun_prop
      have q (a) : 0<re 0 a x := by rw [re0]; /-> ⊢ 0 < ‖(pr (WW a)) x‖ -/ exact p a
      have c : ContinuousAt (fun e => We e x) 0 := Wc.continuousAt.comp ((continuousAt_pi.2 fun a => continuousAt_const.div ((r a).add continuousAt_const) (add_pos (q a) (by norm_num)).ne').prodMk ((continuousAt_pi.2 fun a => continuousAt_pi.2 fun b => continuousAt_const.div ((r a).mul (r b)) (mul_pos (q a) (q b)).ne').prodMk ((continuousAt_pi.2 fun a => (r a).inv₀ (q a).ne').prodMk continuousAt_const)))
      have := (c.tendsto.mul_const (g x^2)).min (tendsto_const_nhds (x := (E-VV x)*g x^2))
      --> this : Tendsto (fun b => min (We b x * g x ^ 2) ((E - VV x) * g x ^ 2)) (𝓝 0) (𝓝 (min (We 0 x * g x ^ 2) ((E - VV x) * g x ^ 2)))
      rw [min_eq_right (mul_le_mul_of_nonneg_right (H x p) (sq_nonneg _))] at this
      --> this : Tendsto (fun b => min (We b x * g x ^ 2) ((E - VV x) * g x ^ 2)) (𝓝 0) (𝓝 ((E - VV x) * g x ^ 2))
      exact this.mono_left nhdsWithin_le_nhds
  have := le_of_tendsto T (eventually_nhdsWithin_of_forall fun e e0 => (integral_mono ((k e0).inf i) (k e0) fun x => min_le_left _ _).trans (step e0 h).2)
  --> this : ∫ (x : X), (E - VV x) * g x ^ 2 ≤ ∫ (x : X), TT g g x
  rw [← sub_nonneg,← integral_sub h.t i] at this
  --> this : 0 ≤ ∫ (a : X), TT g g a - (E - VV a) * g a ^ 2
  refine this.trans_eq (congrArg _ (funext fun x => ?_)); unfold QI; /-> x : X  ⊢ TT g g x - (E - VV x) * g x ^ 2 = TT g g x + (VV x - E) * g x ^ 2 -/ ring
lemma U4 {k} (hk : k<2*nT) (a) (ha : a<6) {r : ℝ} (h : 0<r) : Fx.PF (ix k a) 4 r+Fx.nn (EP a)/r ≤ KK a*((P' (ix k a) (vr r)-P (ix k a) 2 (vr r)^2)/2+P (ix k a) 2 (vr r)/r)+QQ a/r := by
  have A := F.out.2.2.2.2.1 _ (Fx.ix_lt hk ha)
  --> A : ↑(EP (ix k a % 6)) / 4194304 ≤ KK (ix k a % 6) * (MP (ix k a) 0 + MP (ix k a) 1 + MP (ix k a) 2 + MP (ix k a) 3 + MP (ix k a) 4) + QQ (ix k a % 6)
  have B := P4 (ix k a) h
  --> B : P (ix k a) 4 (vr r) = KK (ix k a % 6) * ((P' (ix k a) (vr r) - P (ix k a) 2 (vr r) ^ 2) / 2 + (P (ix k a) 2 (vr r) - (MP (ix k a) 0 + MP (ix k a) 1 + MP (ix k a) 2 + MP (ix k a) 3 + MP (ix k a) 4)) * r⁻¹)
  obtain ⟨x,y,z⟩ : EP (ix k a%6) = EP a ∧ KK (ix k a%6) = KK a ∧ QQ (ix k a%6) = QQ a := by
    by_cases e : k%2=0 <;> interval_cases a <;> simp [ix,e,EP,KK,QQ]
  rw [x,y,z] at A; rw [y] at B
  --> A : ↑(EP a) / 4194304 ≤ KK a * … + QQ a;  B : P (ix k a) 4 (vr r) = KK a * …
  rw [show Fx.PF (ix k a) 4 r = P (ix k a) 4 (vr r) by unfold Fx.PF; rfl]; unfold Fx.nn Fx.S1
  --> ⊢ P (ix k a) 4 (vr r) + ↑(EP a) / 4194304 / r ≤ …
  linear_combination B+r⁻¹*A
set_option maxHeartbeats 2000000 in
lemma loc (x : X) (p : ∀ a, 0<‖pr (WW a) x‖) (H : Fx.GR ‖pr (WW 0) x‖ ‖pr (WW 1) x‖ ‖pr (WW 2) x‖ ‖pr (WW 3) x‖ ‖pr (WW 4) x‖ ‖pr (WW 5) x‖) : -Fx.nn rhoN-VV x ≤ We 0 x := by
  rw [We,Wf,le_div_iff₀ (php _),ph,Finset.mul_sum,← sub_nonneg,← Finset.sum_sub_distrib]
  refine le_trans H (Finset.sum_le_sum fun k hk => ?_)
  have pf (n m r) : Fx.PF n m r = P n m (vr r) := by unfold Fx.PF; rfl
  rw [mul_comm (_-_),← mul_sub]; simp only [re0]
  refine le_of_eq_of_le (congrArg (·*_) ?_) (mul_le_mul_of_nonneg_left ?_ (exp_pos _).le)
  · simp only [Fx.Sk,ex,pf,Fin.sum_univ_six]; rfl
  have U := @U4 _ _ (Finset.mem_range.1 hk)
  have V := add_le_add (add_le_add (add_le_add (U 0 (by decide) (p 0)) (U 1 (by decide) (p 1))) (add_le_add (U 2 (by decide) (p 2)) (U 3 (by decide) (p 3)))) (add_le_add (U 4 (by decide) (p 4)) (U 5 (by decide) (p 5)))
  have i01 : ⟪pr (WW 0) x,pr (WW 1) x⟫ = (1)*(‖pr (WW 0) x‖^2+‖pr (WW 1) x‖^2-‖pr (WW 3) x‖^2)/2 := by crd; simp [WW]; ring
  have i03 : ⟪pr (WW 0) x,pr (WW 3) x⟫ = (1)*(‖pr (WW 0) x‖^2+‖pr (WW 3) x‖^2-‖pr (WW 1) x‖^2)/2 := by crd; simp [WW]; ring
  have i10 : ⟪pr (WW 1) x,pr (WW 0) x⟫ = (1)*(‖pr (WW 1) x‖^2+‖pr (WW 0) x‖^2-‖pr (WW 3) x‖^2)/2 := by crd; simp [WW]; ring
  have i13 : ⟪pr (WW 1) x,pr (WW 3) x⟫ = (-1)*(‖pr (WW 1) x‖^2+‖pr (WW 3) x‖^2-‖pr (WW 0) x‖^2)/2 := by crd; simp [WW]; ring
  have i30 : ⟪pr (WW 3) x,pr (WW 0) x⟫ = (1)*(‖pr (WW 3) x‖^2+‖pr (WW 0) x‖^2-‖pr (WW 1) x‖^2)/2 := by crd; simp [WW]; ring
  have i31 : ⟪pr (WW 3) x,pr (WW 1) x⟫ = (-1)*(‖pr (WW 3) x‖^2+‖pr (WW 1) x‖^2-‖pr (WW 0) x‖^2)/2 := by crd; simp [WW]; ring
  … (17 more lines like those above)
  have i54 : ⟪pr (WW 5) x,pr (WW 4) x⟫ = (1)*(‖pr (WW 5) x‖^2+‖pr (WW 4) x‖^2-‖pr (WW 3) x‖^2)/2 := by crd; simp [WW]; ring
  simp only [LL,VV,Fx.Er,Fx.Ek,Fx.cs,Fin.sum_univ_six,pf,real_inner_self_eq_norm_sq,i01,i03,i10,i13,i30,i31,i02,i04,i20,i24,i40,i42,i12,i15,i21,i25,i51,i52,i34,i35,i43,i45,i53,i54] at V ⊢
  obtain ⟨r,hr⟩ : ∃ r : V6, ∀ a, ‖pr (WW a) x‖ = r a := ⟨_,fun _ => rfl⟩
  have rr (a) : r a^2/(r a*r a) = 1 := by have := p a; rw [hr] at this; field_simp
  simp only [hr,rr] at V ⊢
  simp [EP,KK,QQ,G,Fin.sum_univ_four,Fin.sum_univ_three,WW,BB,km,qq,km0,km1,km2,km3,Numerics.ep0,Numerics.ep1,Numerics.ep4,Numerics.ep5] at V ⊢
  linear_combination V
lemma tri (x : X) (a b c) (h : WW c = WW a-WW b ∨ WW c = WW b-WW a) : Fx.Tr ‖pr (WW a) x‖ ‖pr (WW b) x‖ ‖pr (WW c) x‖ := by
  have e (u v) : pr (u-v) x = pr u x-pr v x := by ext j; /-> j : Fin 3  ⊢ ((pr (u - v)) x).ofLp j = ((pr u) x - (pr v) x).ofLp j -/ simp [pr_ap,sub_mul]
  have : ‖pr (WW c) x‖ = ‖pr (WW a) x-pr (WW b) x‖ := by rcases h with h|h <;> rw [h,e]; /-> h : WW c = WW b - WW a  ⊢ ‖(pr (WW b)) x - (pr (WW a)) x‖ = ‖(pr (WW a)) x - (pr (WW b)) x‖ -/ exact norm_sub_rev _ _
  have k := abs_le.1 (abs_norm_sub_norm_le (pr (WW a) x) (pr (WW b) x))
  --> k : -‖(pr (WW a)) x - (pr (WW b)) x‖ ≤ ‖(pr (WW a)) x‖ - ‖(pr (WW b)) x‖ ∧ ‖(pr (WW a)) x‖ - ‖(pr (WW b)) x‖ ≤ ‖(pr (WW a)) x - (pr (WW b)) x‖
  rw [this]; /-> ⊢ Fx.Tr ‖(pr (WW a)) x‖ ‖(pr (WW b)) x‖ ‖(pr (WW a)) x - (pr (WW b)) x‖ -/ exact ⟨by linarith,by linarith,norm_sub_le _ _⟩
end Br
end

noncomputable section
open MeasureTheory Real Matrix Numerics
def AM (i : ℕ) : M3 := .of fun a b => Numerics.AA i a b
lemma AMp (i) : (AM i).PosDef := by
  let L : M3 := .of fun k a => EL (i/2) k (pm i a)
  have : AM i = Lᴴ*L+(1/1000000000000:ℝ) • 1 := by
    ext a b; /-> a b : Fin 3  ⊢ AM i a b = (Lᴴ * L + (1 / 1000000000000) • 1) a b -/ norm_num [AM,Numerics.AA,L,Matrix.mul_apply,Finset.sum_range,Matrix.one_apply,Fin.val_inj]
  rw [this]; /-> ⊢ (Lᴴ * L + (1 / 1000000000000) • 1).PosDef -/ exact PosDef.posSemidef_add (posSemidef_conjTranspose_mul_self L) (PosDef.one.smul (by norm_num))
lemma AMd (i j) : (AM i+AM j).det = DT i j := by
  simp [det_fin_three,AM,DT,CF,CM,Finset.sum_range_succ]; ring
lemma AMi (i j) (a b) : (AM i+AM j)⁻¹ a b = SI i j a b := by
  rw [Matrix.inv_def,AMd,adjugate_fin_three]
  fin_cases a <;> fin_cases b <;> simp [AM,SI,CF,CM] <;> ring
lemma upper (F : Facts) : ∃ g, CC g ∧ (∀ x, g (sw x) = g x) ∧ ∫ x, QI (-539.2/820) g x < 0 := by
  refine ecg (Finset.range (2*nE)) AM (fun i => EC (i/2)) (fun i _ => AMp i) (fun x => ?_) (lt_of_eq_of_lt ?_ F.2.2.2.2.2.2.1)
  --> x : X
  --> ⊢ ∑ i ∈ Finset.range (2 * nE), EC (i / 2) * gs (AM i) (sw x) = ∑ i ∈ Finset.range (2 * nE), EC (i / 2) * gs (AM i) x
  · rw [Fx.sum2,Fx.sum2]; refine Finset.sum_congr rfl fun i _ => ?_
    --> i : ℕ;  x✝ : i ∈ Finset.range nE
    --> ⊢ EC (2 * i / 2) * gs (AM (2 * i)) (sw x) + EC ((2 * i + 1) / 2) * gs (AM (2 * i + 1)) (sw x) = EC (2 * i / 2) * gs (AM (2 * i)) x + EC ((2 * i + 1) / 2) * gs (AM (2 * i + 1)) x
    have e : (2*i+1)/2=i := by omega
    obtain ⟨a,b⟩ : sM (AM (2*i)) = AM (2*i+1) ∧ sM (AM (2*i+1)) = AM (2*i) := by
      constructor <;> ext a b <;> fin_cases a <;> fin_cases b <;> simp [sM,AM,Numerics.AA,pm,e]
    rw [gs_sw,gs_sw,a,b,e,add_comm]; /-> ⊢ EC i * gs (AM (2 * i)) x + EC (2 * i / 2) * gs (AM (2 * i + 1)) x = EC (2 * i / 2) * gs (AM (2 * i)) x + EC i * gs (AM (2 * i + 1)) x -/ simp
  --> ⊢ ∑ i ∈ Finset.range (2 * nE), ∑ j ∈ Finset.range (2 * nE), EC (i / 2) * EC (j / 2) * (zz (AM i + AM j) * eM (AM i) (AM j) (AM i + AM j)⁻¹ (-539.2 / 820)) = ∑ i ∈ Finset.range (2 * nE), ∑ j ∈ Finset.range (2 * nE), EC (i / 2) * EC (j / 2) * (1 / √(DT i j) ^ 3 * EM i j)
  · refine Finset.sum_congr rfl fun i _ => Finset.sum_congr rfl fun j _ => ?_
    --> i : ℕ;  x✝¹ : i ∈ Finset.range (2 * nE);  j : ℕ;  x✝ : j ∈ Finset.range (2 * nE)
    --> ⊢ EC (i / 2) * EC (j / 2) * (zz (AM i + AM j) * eM (AM i) (AM j) (AM i + AM j)⁻¹ (-539.2 / 820)) = EC (i / 2) * EC (j / 2) * (1 / √(DT i j) ^ 3 * EM i j)
    rw [zz,AMd]; refine congrArg _ (congrArg _ ?_)
    --> ⊢ eM (AM i) (AM j) (AM i + AM j)⁻¹ (-539.2 / 820) = EM i j
    have v (a) : bf (AM i+AM j)⁻¹ (WW a) (WW a) = SV i j a := by
      simp only [bf,AMi]; /-> ⊢ ∑ x, ∑ x_1, WW a x * SI i j ↑x ↑x_1 * WW a x_1 = SV i j ↑a -/ fin_cases a <;> simp [WW,SV,SD,Fin.sum_univ_three] <;> ring
    have k (p) : bf (AM i+AM j)⁻¹ (AM i*ᵥBB p) (AM j*ᵥBB p) = KE i j p := by
      simp only [bf,AMi,mulVec,dotProduct]; /-> ⊢ ∑ x, ∑ x_1, (∑ x_2, AM i x x_2 * BB p x_2) * SI i j ↑x ↑x_1 * ∑ x, AM j x_1 x * BB p x = KE i j ↑p -/ fin_cases p <;> simp [BB,KE,AB,AM,Fin.sum_univ_three,Finset.sum_range_succ] <;> ring
    simp only [eM,v,k]; simp [EM,Fin.sum_univ_four,Fin.sum_univ_six,Finset.sum_range_succ,km,km0,km1,km2,km3,qq,QQ,kp]; /-> ⊢ -(√2 / √π) / √(SV i j 0) + -(√2 / √π) / √(SV i j 1) + √2 / √π / √(SV i j 2) + √2 / √π / √(SV i j 3) + -(√2 / √π) / √(SV i j 4) + -(√2 / √π) / √(SV i j 5) - -539.2 / 820 = -(√2 / √π) / √(SV i j 0) + -(√2 / √π) / √(SV i j 1) + √2 / √π / √(SV i j 2) + √2 / √π / √(SV i j 3) + -(√2 / √π) / √(SV i j 4) + -(√2 / √π) / √(SV i j 5) + 539.2 / 820 -/ ring
end

theorem main : Facts → Claim (-602.7) ∧ ¬Claim (-539.2) := by
  intro F
  --> F : Facts
  have : Fx.FA := ⟨F⟩
  refine com (Br.lower fun x p => Br.loc x p (Fx.gr (p 0) (p 1) (p 2) (p 3) (p 4) (p 5) ?_ ?_ ?_ ?_)) (upper F) ?_ (by norm_num)
  --> x : X;  p : ∀ (a : Fin 6), 0 < ‖(pr (WW a)) x‖
  --> ⊢ Fx.Tr ‖(pr (WW 0)) x‖ ‖(pr (WW 1)) x‖ ‖(pr (WW 3)) x‖
  iterate 4 exact Br.tri x _ _ _ (by simp [WW])
  --> ⊢ -602.7 ≤ 820 * -Fx.nn Numerics.rhoN
  have h := Fx.nn_le F.2.2.2.2.2.2.2.1
  --> h : Fx.nn Numerics.rhoN ≤ Fx.nn 3082813
  generalize Fx.nn Numerics.rhoN = r at *
  --> r : ℝ;  h : r ≤ Fx.nn 3082813  ⊢ -602.7 ≤ 820 * -r
  unfold Fx.nn Fx.S1 at h; norm_num at h; /-> h : r ≤ 3082813 / 4194304 -/ linarith
```
